# BeLi₂H₂⁺ near a given geometry: bounds proved in Lean

## Problem

I want rigorous lower and upper bounds on the minimum of the ground-state energy of BeLi₂H₂⁺ (11 electrons), in hartree, over all geometries in which every nucleus is within 0.15 bohr of its position in the Lean file below. The Hamiltonian is the nonrelativistic Coulomb one, with point nuclei clamped at each geometry, and the energy includes their repulsion.

## Result

The exact value is between -36.898794 and -30.506499. The bounds differ by 17% of the size of the lower one.

## The claim in Lean 4

```lean
import Mathlib

open MeasureTheory

abbrev Space := EuclideanSpace ℝ (Fin 3)

/-- `N` quantum particles: their masses, their potential energy, and a condition on their wave function. -/
structure Particles (N : ℕ) where
  mass : Fin N → ℝ
  potential : (Fin N → Space) → ℝ
  Allowed : ((Fin N → Space) → ℝ) → Prop

def Particles.IsState {N : ℕ} (S : Particles N) (ψ : (Fin N → Space) → ℝ) : Prop :=
  ContDiff ℝ (⊤ : ℕ∞) ψ ∧ HasCompactSupport ψ ∧ S.Allowed ψ ∧ ∫ x, ψ x ^ 2 = 1

noncomputable def kinetic {N : ℕ} (mass : Fin N → ℝ) (ψ : (Fin N → Space) → ℝ)
    (x : Fin N → Space) : ℝ :=
  ∑ i, ∑ k, fderiv ℝ ψ x (Pi.single i (EuclideanSpace.single k 1)) ^ 2 / (2 * mass i)

noncomputable def Particles.energy {N : ℕ} (S : Particles N) (ψ : (Fin N → Space) → ℝ) : ℝ :=
  ∫ x, (kinetic S.mass ψ x + S.potential x * ψ x ^ 2)

noncomputable def Particles.groundEnergy {N : ℕ} (S : Particles N) : ℝ :=
  sInf (S.energy '' {ψ | S.IsState ψ})

/-- The Pauli principle for electrons, of which the first `up` have spin up and the rest spin down. -/
def Pauli {N : ℕ} (up : ℕ) (ψ : (Fin N → Space) → ℝ) : Prop :=
  ∀ i j : Fin N, i ≠ j → (i.val < up ↔ j.val < up) → ∀ x, ψ (x ∘ Equiv.swap i j) = -ψ x

/-- The Coulomb energy of electrons at `x`, among nuclei given as (charge, position). -/
noncomputable def coulomb {N : ℕ} (nuclei : List (ℝ × Space)) (x : Fin N → Space) : ℝ :=
  ∑ i, ((∑ j ∈ Finset.Iio i, 1 / ‖x i - x j‖) - (nuclei.map fun n => n.1 / ‖x i - n.2‖).sum)

/-- The Coulomb repulsion of the nuclei, with each pair counted once. -/
noncomputable def nuclearRepulsion : List (ℝ × Space) → ℝ
  | [] => 0
  | n :: rest => (rest.map fun m => n.1 * m.1 / ‖n.2 - m.2‖).sum + nuclearRepulsion rest

/-- `N` electrons, `up` of them with spin up, among fixed nuclei. -/
noncomputable def molecule (N up : ℕ) (nuclei : List (ℝ × Space)) : Particles N where
  mass _ := 1
  potential x := coulomb nuclei x + nuclearRepulsion nuclei
  Allowed := Pauli up

/-- The same particles, with a further condition on their wave function. -/
def Particles.restrict {N : ℕ} (S : Particles N) (P : ((Fin N → Space) → ℝ) → Prop) : Particles N :=
  { S with Allowed := fun ψ => S.Allowed ψ ∧ P ψ }

/-- The same particles, with `V` added to their potential energy. -/
def Particles.perturb {N : ℕ} (S : Particles N) (V : (Fin N → Space) → ℝ) : Particles N :=
  { S with potential := fun x => S.potential x + V x }

/-- The energy levels, by the min-max principle. They are counted from 0, with multiplicity. -/
noncomputable def Particles.level {N : ℕ} (S : Particles N) (k : ℕ) : ℝ :=
  sInf {E | ∃ ψ : Fin (k + 1) → (Fin N → Space) → ℝ, ∀ c : Fin (k + 1) → ℝ, ∑ a, c a ^ 2 = 1 →
    S.IsState (∑ a, c a • ψ a) ∧ S.energy (∑ a, c a • ψ a) ≤ E}

noncomputable def mean {N : ℕ} (f ψ : (Fin N → Space) → ℝ) : ℝ :=
  ∫ x, f x * ψ x ^ 2

/-- The value of `A` in the ground state, or its least value if there are several: the lower limit of
`A ψ` as the energy of `ψ` tends to the lowest. -/
noncomputable def Particles.groundValue {N : ℕ} (S : Particles N) (A : ((Fin N → Space) → ℝ) → ℝ) : ℝ :=
  sSup {a | ∃ ε > 0, ∀ ψ, S.IsState ψ → S.energy ψ ≤ S.groundEnergy + ε → a ≤ A ψ}

/-- The ground-state energy with nuclei of the given charges at `R`. -/
noncomputable def surface (N up : ℕ) {M : ℕ} (charges : Fin M → ℝ) (R : Fin M → Space) : ℝ :=
  (molecule N up (List.ofFn fun a => (charges a, R a))).groundEnergy

noncomputable def energyAt : (Fin 5 → Space) → ℝ :=
  surface 11 6 ![4, 3, 3, 1, 1]

noncomputable def sites : Fin 5 → Space :=
  ![!₂[0, 0, 0.542], !₂[0, 4.444, -0.899], !₂[0, -4.444, -0.899],
    !₂[0, -2.363, 1.612], !₂[0, 2.363, 1.612]]

noncomputable def quantity : ℝ :=
  sInf (energyAt '' {R | ∀ a, ‖R a - sites a‖ ≤ 0.15})

def Claim (bound : ℝ) : Prop :=
  bound ≤ quantity
```

## Numerical facts

These assertions were checked in ball arithmetic. The proof assumes them, as the proposition `Facts` about exact real numbers, with their definitions in the namespace `Numerics`. A body of `...` stands for an array in the certificate.

```python
# Left out here: 62 repetitive lines, which define qm_gauss_derivative, qm_gauss_coefficient, qm_boys_down, qm_hermite_coulomb, qm_expansion, qm_product, qm_overlap, qm_slopes, qm_triple.

def gr(o: Nat, i: Nat) -> Real:
    return ((real(i)+o)/20000)**2
def sc(m: Real, r: Real) -> Real:
    return 2*m/sqrt(pi)*boys(0,m**2*r**2)
# Positive only if A d^2 + V u^2 exceeds the derivative of p u^2 + 2 q u I + s I^2, where I' = G u.
def ric(A: Real, V: Real, G: Real, p: Real, q: Real, s: Real, dp: Real, dq: Real, ds: Real) -> Real:
    return min(A,min(-ds-q**2/A,(V-dp-2*q*G-p**2/A)-(dq+s*G+p*q/A)**2/(-ds-q**2/A)))

def mu() -> Real: ...
def rho(t: Nat) -> Real: ...
def pn(t: Nat) -> Nat: ...
def gb(t: Nat, k: Nat) -> Real: ...
def gd(t: Nat, k: Nat) -> Real: ...
def oF(t: Nat, i: Nat) -> Real: ...
def b2(t: Nat, k: Nat) -> Real:
    return gb(t,k//3)+gb(t,k%3)
def d2(t: Nat, k: Nat) -> Real:
    return gd(t,k//3)*gd(t,k%3)
@table(3,81)
def b4(t: Nat, k: Nat) -> Real:
    return b2(t,k//9)*b2(t,k%9)/(b2(t,k//9)+b2(t,k%9))
@table(3,81)
def d4(t: Nat, k: Nat) -> Real:
    return d2(t,k//9)*d2(t,k%9)*sqrt(pi/(b2(t,k//9)+b2(t,k%9)))**3
def wl(i: Nat) -> Real:
    return 1/gr(0,i+1)-sc(mu(),gr(0,i))
assert 0 < mu()
assert all(0 < gb(t,k) for t in range(3) for k in range(3))
assert all(2*rho(t) < gr(0,pn(t)) for t in range(3))
def wk(i: Nat) -> Real:
    return (1-sc(mu()*gr(0,i+1),1))/gr(0,i+1)
assert all(0 < wk(i) for t in range(3) for i in range(pn(t)))
assert all(oF(t,i) == 0 or (gr(20,i+1) <= rho(t) and abs(oF(t,i))/gr(20,i)**2*sqrt(1/(4*pi)) <= sum(gd(t,k)*exp(-gb(t,k)*gr(20,i)**2) for k in range(3))-sum(abs(gd(t,k))*(exp(-gb(t,k)*gr(20,i)**2)-exp(-gb(t,k)*gr(20,i+1)**2)) for k in range(3))) for t in range(3) for i in range(59980))
assert all(4*pi*sum(gr(0,i+1)**2*(1/wk(i)*(abs(sum(d4(t,k)*exp(-b4(t,k)*gr(0,i)**2) for k in range(81)))+sum(abs(d4(t,k))*(exp(-b4(t,k)*gr(0,i)**2)-exp(-b4(t,k)*gr(0,i+1)**2)) for k in range(81))))*(gr(0,i+1)-gr(0,i)) for i in range(pn(t))) <= 1 for t in range(3))

def uM() -> Nat: ...
def ua(p: Nat) -> Real: ...
def uA(p: Nat, k: Nat) -> Real: ...
def uC(s: Nat, i: Nat, p: Nat) -> Real: ...
def nZ(a: Nat) -> Real:
    return real(4) if a == 0 else real(3) if a < 3 else real(1)
def nI(a: Nat, k: Nat) -> Nat:
    return 14000 if k == 0 else (14000 if a == 0 else 18444 if a == 1 else 9556 if a == 2 else 11637 if a == 3 else 16363) if k == 1 else (14542 if a == 0 else 13101 if a < 3 else 15612)
def nX(a: Nat, k: Nat) -> Real:
    return real(nI(a,k))/1000-14
assert all(0 < ua(p) for p in range(uM()))
@table(uM(),uM())
def uS(p: Nat, q: Nat) -> Real:
    return prod(qm_overlap(ua(p),uA(p,k),0,ua(q),uA(q,k),0) for k in range(3))
@table(uM(),uM())
def uE(p: Nat, q: Nat) -> Real:
    return prod(qm_product(ua(p),uA(p,k),0,ua(q),uA(q,k),0,0) for k in range(3))
@table(uM(),uM(),3)
def uP(p: Nat, q: Nat, k: Nat) -> Real:
    return (ua(p)*uA(p,k)+ua(q)*uA(q,k))/(ua(p)+ua(q))
def uT(p: Nat, q: Nat, k: Nat) -> Real:
    return prod(qm_slopes(ua(p),uA(p,j),0,ua(q),uA(q,j),0) if j == k else qm_overlap(ua(p),uA(p,j),0,ua(q),uA(q,j),0) for j in range(3))
def uV(p: Nat, q: Nat, a: Nat) -> Real:
    return 2*pi/(ua(p)+ua(q))*(uE(p,q)*boys(0,(ua(p)+ua(q))*sum((uP(p,q,k)-nX(a,k))**2 for k in range(3))))
def uH(p: Nat, q: Nat) -> Real:
    return sum(uT(p,q,k) for k in range(3))/2-sum(nZ(a)*uV(p,q,a) for a in range(5))
def uG(p: Nat, q: Nat, r: Nat, s: Nat) -> Real:
    a = ua(p)+ua(q)
    b = ua(r)+ua(s)
    return 2*pi**2*sqrt(pi/(a+b))/(a*b)*(uE(p,q)*uE(r,s)*boys(0,a*b/(a+b)*sum((uP(p,q,k)-uP(r,s,k))**2 for k in range(3))))
@table(2,6,6)
def uW(s: Nat, i: Nat, j: Nat) -> Real:
    return sum(uC(s,j,p)*sum(uS(p,q)*uC(s,i,q) for q in range(uM())) for p in range(uM()))-sum(uW(s,k,j)*uW(s,k,i)/uW(s,k,k) for k in range(i))
@table(2,6,uM())
def uU(s: Nat, i: Nat, p: Nat) -> Real:
    return (uC(s,i,p)-sum(uW(s,k,i)/sqrt(uW(s,k,k))*uU(s,k,p) for k in range(i)))/sqrt(uW(s,i,i))
@table(2,uM(),uM())
def uD(s: Nat, p: Nat, q: Nat) -> Real:
    return sum(uU(s,i,p)*uU(s,i,q) for i in range(6-s))
assert all(0 < uW(s,i,i) for s in range(2) for i in range(6))
assert show(sum(nZ(a)*nZ(b)/sqrt(sum((nX(a,k)-nX(b,k))**2 for k in range(3))) for a in range(5) for b in range(a))+sum((uD(0,p,q)+uD(1,p,q))*uH(p,q) for p in range(uM()) for q in range(uM()))+sum(((uD(0,p,q)+uD(1,p,q))*(uD(0,r,s)+uD(1,r,s))-uD(0,p,s)*uD(0,q,r)-uD(1,p,s)*uD(1,q,r))*uG(p,q,r,s) for p in range(uM()) for q in range(uM()) for r in range(uM()) for s in range(uM()))/2) < -30.506499

def ty(a: Nat) -> Nat:
    return (a+1)//2
def cq(t: Nat, k: Nat) -> Real: ...
def cv(k: Nat) -> Real: ...
def bT(t: Nat, j: Nat) -> Nat: ...
def bM(t: Nat, j: Nat) -> Nat: ...
def eT(t: Nat, j: Nat) -> Nat: ...
def eM(t: Nat, j: Nat) -> Nat: ...
def jl(k: Nat) -> Nat: ...
def jh(k: Nat) -> Nat: ...
def mx() -> Nat: ...
def oP(t: Nat, i: Nat) -> Real: ...
def oz(t: Nat) -> Real: ...
def os(t: Nat) -> Real: ...
def rc(t: Nat, l: Nat, k: Nat, i: Nat) -> Real: ...
def pl(a: Nat, b: Nat) -> Real: ...
def cm(k: Nat) -> Real:
    return 1/sqrt(1/(2*mu()**2)+cv(k))
def cT(t: Nat, i: Nat) -> Real:
    return real(bT(t,i//20+1))/10000000
def mm(t: Nat, j: Nat) -> Real:
    return real(bM(t,j))/10000000-10
@table(59981,7)
def sg(i: Nat, k: Nat) -> Real:
    return sc(cm(k),gr(20,i))
def cU(t: Nat, i: Nat) -> Real:
    return sum(min(cq(t,k)*sg(i,k),cq(t,k)*sg(i+1,k)) for k in range(7))+mm(t,i//20+1)
@table(3,59980)
def cV(t: Nat, i: Nat) -> Real:
    return min(gr(20,i)**2*cU(t,i),gr(20,i+1)**2*cU(t,i))-nZ(2*t)*gr(20,i+1)+0.000005
@table(5,3,1400)
def dq(a: Nat, k: Nat, i: Nat) -> Nat:
    return ((20*i+10-nI(a,k))+(nI(a,k)-(20*i+10)))**2
def dd(a: Nat, b: Nat) -> Real:
    return sqrt(sum((nX(a,k)-nX(b,k))**2 for k in range(3)))
def dg(a: Nat, b: Nat, i: Nat) -> Real:
    return dd(a,b)-0.3+real(i)/20000
def cc(a: Nat, b: Nat, x: Real, y: Real) -> Real:
    return sum(min(-(cq(ty(a),k)*cq(ty(b),l))*sc(1/sqrt(cv(k)+cv(l)),x),-(cq(ty(a),k)*cq(ty(b),l))*sc(1/sqrt(cv(k)+cv(l)),y)) for k in range(7) for l in range(7))
assert all(0 < ric(cT(t,i)*gr(20,i)**2/2,cV(t,i)+real(l)*(real(l)+1)/2*cT(t,i),cos(oz(t))*(os(t)*oF(t,i))+sin(oz(t))*oP(t,i) if l == 0 else 0,rc(t,l,0,i+e),rc(t,l,1,i+e),rc(t,l,2,i+e),(rc(t,l,0,i+1)-rc(t,l,0,i))/(gr(20,i+1)-gr(20,i)),(rc(t,l,1,i+1)-rc(t,l,1,i))/(gr(20,i+1)-gr(20,i)),(rc(t,l,2,i+1)-rc(t,l,2,i))/(gr(20,i+1)-gr(20,i))) for t in range(3) for l in range(2) for i in range(59980) for e in range(2))
assert all(rc(t,l,0,0) <= 0 and rc(t,l,0,59980) == 0 and rc(t,l,1,59980) == 0 and rc(t,l,2,59980) == real(l)-1 for t in range(3) for l in range(2))
assert all(-1000 <= sum(min(cq(t,k)*sc(cm(k),0),cq(t,k)*sc(cm(k),gr(20,0))) for k in range(7))+mm(t,0) and 0 <= mm(t,3000) and nZ(2*t) <= sum(min(cq(t,k)*sc(cm(k)*9,1),cq(t,k)) for k in range(7))+9*mm(t,3000) for t in range(3))
assert all((jl(k) == 0 or (real(jl(k))/1000)**2+0.1674 <= sqrt(real(k)/500)) and (jh(k) == 3000 or sqrt((real(k)+1)/500)+0.1674 < ((real(jh(k))+1)/1000)**2) and all(bT(t,jl(k)+j) <= eT(t,k) and bM(t,jl(k)+j) <= eM(t,k) for t in range(3) for j in range(jh(k)+1-jl(k))) for k in range(520000))
assert all(dq(a,k,i) < 345000000 for a in range(5) for k in range(3) for i in range(1400))
assert all(sum(eT(ty(a),(dq(a,0,i)+dq(a,1,j)+dq(a,2,k))//2000) for a in range(5)) <= 9998000 and sum(eM(ty(a),(dq(a,0,i)+dq(a,1,j)+dq(a,2,k))//2000) for a in range(5)) <= mx() for i in range(1400) for j in range(1400) for k in range(1400))
assert sum(bT(ty(a),3000) for a in range(5)) <= 9998000 and sum(bM(ty(a),3000) for a in range(5)) <= mx()
assert all(0 < cv(k) for k in range(7))
assert all(a == b or (1 < dd(a,b) and rho(ty(a))+rho(ty(b))+0.3 <= dd(a,b)) for a in range(5) for b in range(5))
assert all(pl(a,b) <= nZ(a)*nZ(b)/dg(a,b,i+1)+cc(a,b,dg(a,b,i),dg(a,b,i+1)) for a in range(5) for b in range(a) for i in range(12001))
assert all(sum(oF(t,i)**2/gr(20,i)**2*(gr(20,i+1)-gr(20,i)) for i in range(59980)) <= os(t)**2 for t in range(3))
def nP(t: Nat) -> Real:
    return sum(oP(t,i)**2/gr(20,i)**2*(gr(20,i+1)-gr(20,i)) for i in range(59980))
assert -36.898794 <= show(sum(pl(a,b) for a in range(5) for b in range(a))+sum(cc(a,a,0,0) for a in range(5))/2-11*(1/sqrt(2*pi*(1/(2*mu()**2))))-11*(real(mx())/10000000-50)-sum(2*nP(ty(a))+os(ty(a))**4 for a in range(5)))
assert all(jl(k) <= 3000 for k in range(520000))
```

## Proof

Comments that start with `-->` or `/->` are Lean's own output: what is new in the first goal and its hypotheses before the next tactic, apart from very long entries. In them, … is a subterm that hasn't changed since that goal or hypothesis was last shown.

```lean
-- Left out here: 1266 repetitive declarations (Config, unit, unitOf, …, nuclearRepulsion_nucleiOf).
section
noncomputable section
namespace My
open QM Numerics Finset Real
lemma gr0 (o i) : 0 ≤ gr o i := sq_nonneg _
lemma grm (o) : StrictMono (gr o) := fun i j h => by unfold gr; /-> ⊢ ((↑i + ↑o) / 20000) ^ 2 < ((↑j + ↑o) / 20000) ^ 2 -/ gcongr
def st (o n : ℕ) (c : ℕ → ℝ) (r : ℝ) : ℝ := ∑ i ∈ range n, (Set.Ico (gr o i) (gr o (i+1))).indicator (fun _ => c i) r
lemma st_cases (o n r) : (∃ i<n, gr o i ≤ r ∧ r<gr o (i+1) ∧ ∀ c, st o n c r = c i) ∨ ((r<gr o 0 ∨ gr o n ≤ r) ∧ ∀ c, st o n c r=0) := by
  by_cases h : ∃ i<n, gr o i ≤ r ∧ r<gr o (i+1)
  --> h : ∃ i < n, gr o i ≤ r ∧ r < gr o (i + 1)
  · obtain ⟨i,hi,a,b⟩ := h
    --> i : ℕ;  hi : i < n;  a : gr o i ≤ r;  b : r < gr o (i + 1)
    refine .inl ⟨i,hi,a,b,fun c => ?_⟩
    --> c : ℕ → ℝ  ⊢ st o n c r = c i
    rw [st,sum_eq_single_of_mem i (mem_range.2 hi)]
    --> ⊢ (Set.Ico (gr o i) (gr o (i + 1))).indicator (fun x => c i) r = c i
    · simp [a,b]
    --> ⊢ ∀ b ∈ range n, b ≠ i → (Set.Ico (gr o b) (gr o (b + 1))).indicator (fun x => c b) r = 0
    · intro j _ hj
      --> j : ℕ;  a✝ : j ∈ range n;  hj : j ≠ i
      --> ⊢ (Set.Ico (gr o j) (gr o (j + 1))).indicator (fun x => c j) r = 0
      refine Set.indicator_of_notMem (fun k => ?_) _
      --> k : r ∈ Set.Ico (gr o j) (gr o (j + 1))  ⊢ False
      have := (grm o).lt_iff_lt.1 (a.trans_lt k.2)
      --> this : i < j + 1
      have := (grm o).lt_iff_lt.1 (k.1.trans_lt b)
      --> this : j < i + 1
      omega
  --> h : ¬∃ i < n, gr o i ≤ r ∧ r < gr o (i + 1)
  · refine .inr ⟨?_,fun c => sum_eq_zero fun i hi => Set.indicator_of_notMem (s:=Set.Ico _ _) (fun k => h ⟨i,mem_range.1 hi,k⟩) _⟩
    --> ⊢ r < gr o 0 ∨ gr o n ≤ r
    push Not at h
    --> h : ∀ i < n, gr o i ≤ r → gr o (i + 1) ≤ r
    induction n with
    --> h : ∀ i < 0, gr o i ≤ r → gr o (i + 1) ≤ r  ⊢ r < gr o 0 ∨ gr o 0 ≤ r
    | zero => exact lt_or_ge _ _
    --> ih : (∀ i < n, gr o i ≤ r → gr o (i + 1) ≤ r) → r < gr o 0 ∨ gr o n ≤ r
    --> h : ∀ i < n + 1, gr o i ≤ r → gr o (i + 1) ≤ r  ⊢ r < gr o 0 ∨ gr o (n + 1) ≤ r
    | succ n ih => exact (ih fun i hi => h i (by omega)).imp id (h n (by omega))
@[fun_prop] lemma st_meas (o n c) : Measurable (st o n c) :=
  Finset.measurable_sum _ fun _ _ => measurable_const.indicator measurableSet_Ico
lemma st_bd (o n c r) : |st o n c r| ≤ ∑ i ∈ range n, |c i| :=
  (abs_sum_le_sum_abs _ _).trans (sum_le_sum fun i _ => by unfold Set.indicator; /-> ⊢ |if r ∈ Set.Ico (gr o i) (gr o (i + 1)) then (fun x => c i) r else 0| ≤ |c i| -/ split_ifs <;> simp)
lemma st_nn {o n c} (h : ∀ i<n, 0 ≤ c i) (r) : 0 ≤ st o n c r :=
  sum_nonneg fun i hi => Set.indicator_nonneg (fun _ _ => h i (mem_range.1 hi)) _
lemma st_slow (o n c) (R : Space) : Slow fun x => st o n c ‖x-R‖ := .of_bounded (by fun_prop) _ fun _ => st_bd ..
lemma st_int (o n c) {g : ℝ → ℝ} (hg : Continuous g) : Integrable (fun r => st o n c r*g r) (volume.restrict (Set.Ioi 0)) ∧
    ∫ r in Set.Ioi 0, st o n c r*g r = ∑ i ∈ range n, c i*∫ r in gr o i..gr o (i+1), g r := by
  have h (i) : Integrable ((Set.Ico (gr o i) (gr o (i+1))).indicator fun r => c i*g r) :=
    (integrable_indicator_iff measurableSet_Ico).2 ((continuous_const.mul hg).integrableOn_Icc.mono_set Set.Ico_subset_Icc_self)
  simp only [st,sum_mul,←Set.indicator_mul_left]
  --> ⊢ Integrable (fun r => ∑ x ∈ range n, (Set.Ico (gr o x) (gr o (x + 1))).indicator (fun j => c x * g j) r) (volume.restrict (Set.Ioi 0)) ∧ ∫ (r : ℝ) in Set.Ioi 0, ∑ x ∈ range n, (Set.Ico (gr o x) (gr o (x + 1))).indicator (fun j => c x * g j) r = …
  refine ⟨integrable_finsetSum _ fun i _ => (h i).restrict,?_⟩
  --> ⊢ ∫ (r : ℝ) in Set.Ioi 0, ∑ x ∈ range n, (Set.Ico (gr o x) (gr o (x + 1))).indicator (fun j => c x * g j) r = ∑ i ∈ range n, c i * ∫ (r : ℝ) in gr o i..gr o (i + 1), g r
  rw [←integral_Ici_eq_integral_Ioi,integral_finsetSum _ fun i _ => (h i).restrict]
  --> ⊢ ∑ i ∈ range n, ∫ (a : ℝ) in Set.Ici 0, (Set.Ico (gr o i) (gr o (i + 1))).indicator (fun r => c i * g r) a = …
  refine sum_congr rfl fun i _ => ?_
  --> i : ℕ;  x✝ : i ∈ range n
  --> ⊢ ∫ (a : ℝ) in Set.Ici 0, (Set.Ico (gr o i) (gr o (i + 1))).indicator (fun r => c i * g r) a = c i * ∫ (r : ℝ) in gr o i..gr o (i + 1), g r
  rw [setIntegral_indicator measurableSet_Ico,Set.inter_eq_right.2 (fun r hr => Set.mem_Ici.2 ((gr0 o i).trans (Set.mem_Ico.1 hr).1)),integral_const_mul,integral_Ico_eq_integral_Ioc,intervalIntegral.integral_of_le (grm o (by omega)).le]
lemma rad_le (o n c) (R : Space) (H : ℝ → ℝ) (h0 : ∀ r, 0 ≤ H r) (h : ∀ r, r^2*H r ≤ st o n c r) :
    ∫ x, H ‖x-R‖ ≤ 4*π*∑ i ∈ range n, c i*(gr o (i+1)-gr o i) := by
  obtain ⟨a,b⟩ := st_int o n c (continuous_const (y:=1))
  --> a : Integrable (fun r => st o n c r * 1) (volume.restrict (Set.Ioi 0))
  --> b : ∫ (r : ℝ) in Set.Ioi 0, st o n c r * 1 = ∑ i ∈ range n, c i * ∫ (r : ℝ) in gr o i..gr o (i + 1), 1
  simp at a b
  --> a : Integrable (fun r => st o n c r) (volume.restrict (Set.Ioi 0))
  --> b : ∫ (r : ℝ) in Set.Ioi 0, st o n c r = ∑ x ∈ range n, c x * (gr o (x + 1) - gr o x)
  have := integral_mono_of_nonneg (.of_forall fun r => mul_nonneg (sq_nonneg r) (h0 r)) a (.of_forall h)
  --> this : ∫ (a : ℝ) in Set.Ioi 0, a ^ 2 * H a ≤ ∫ (a : ℝ) in Set.Ioi 0, st o n c a
  rw [integral_sub_right_eq_self (fun x : Space => H ‖x‖),integral_fun_norm_addHaar,←b]
  --> ⊢ Module.finrank ℝ Space • volume.real (Metric.ball 0 1) • ∫ (y : ℝ) in Set.Ioi 0, y ^ (Module.finrank ℝ Space - 1) • H y ≤ 4 * π * ∫ (r : ℝ) in Set.Ioi 0, st o n c r
  simp [Measure.real]
  --> ⊢ 3 * ((ENNReal.ofReal (π * 4 / 3)).toReal * ∫ (y : ℝ) in Set.Ioi 0, y ^ 2 * H y) ≤ …
  rw [ENNReal.toReal_ofReal (by positivity)]
  --> ⊢ 3 * (π * 4 / 3 * ∫ (y : ℝ) in Set.Ioi 0, y ^ 2 * H y) ≤ 4 * π * ∫ (r : ℝ) in Set.Ioi 0, st o n c r
  nlinarith [pi_pos]
lemma ric_ok {A V G p q s a b c} (h : 0<ric A V G p q s a b c) (u d I : ℝ) :
    0 ≤ A*d^2+V*u^2-(a*u^2+2*b*u*I+c*I^2+2*p*u*d+2*q*(d*I+G*u^2)+2*s*I*G*u) := by
  simp only [ric,lt_min_iff] at h
  --> h : 0 < A ∧ 0 < -c - q ^ 2 / A ∧ 0 < V - a - 2 * q * G - p ^ 2 / A - (b + s * G + p * q / A) ^ 2 / (-c - q ^ 2 / A)
  obtain ⟨h1,h2,h3⟩ := h
  --> h1 : 0 < A;  h2 : 0 < -c - q ^ 2 / A
  --> h3 : 0 < V - a - 2 * q * G - p ^ 2 / A - (b + s * G + p * q / A) ^ 2 / (-c - q ^ 2 / A)
  obtain ⟨C,rfl⟩ : ∃ C, c = -C-q^2/A := ⟨-c-q^2/A,by ring⟩
  --> ⊢ 0 ≤ A * d ^ 2 + V * u ^ 2 - (a * u ^ 2 + 2 * b * u * I + (-C - q ^ 2 / A) * I ^ 2 + 2 * p * u * d + 2 * q * (d * I + G * u ^ 2) + 2 * s * I * G * u)
  rw [show -(-C-q^2/A)-q^2/A=C by ring] at h2 h3
  --> h2 : 0 < C;  h3 : 0 < V - a - 2 * q * G - p ^ 2 / A - (b + s * G + p * q / A) ^ 2 / C
  refine (add_nonneg (add_nonneg (mul_nonneg h1.le (sq_nonneg (d-(p*u+q*I)/A))) (mul_nonneg h2.le (sq_nonneg (I-(b+s*G+p*q/A)*u/C)))) (mul_nonneg h3.le (sq_nonneg u))).trans_eq ?_
  --> ⊢ A * (d - (p * u + q * I) / A) ^ 2 + C * (I - (b + s * G + p * q / A) * u / C) ^ 2 + (V - a - 2 * q * G - p ^ 2 / A - (b + s * G + p * q / A) ^ 2 / C) * u ^ 2 = …
  field_simp; /-> ⊢ A * (A * d - (p * u + q * I)) ^ 2 * C + (A * I * C - u * (A * (b + s * G) + p * q)) ^ 2 + u ^ 2 * (A * C * (A * (V - a - q * G * 2) - p ^ 2) - (A * (b + s * G) + p * q) ^ 2) = A * C * (A * (A * d ^ 2 + u ^ 2 * V) - (A * u * (u * a + I * b * 2) + I ^ 2 * (-(A * C) - q ^ 2) + A * d * p * u * 2 + A * q * 2 * (d * I + u ^ 2 * G) + A * u * I * s * G * 2)) -/ ring
def Cert (n : ℕ) (A V G p q s : ℕ → ℝ) : Prop := ∀ i<n, ∀ e<2, 0<ric (A i) (V i) (G i) (p (i+e)) (q (i+e)) (s (i+e))
  ((p (i+1)-p i)/(gr 20 (i+1)-gr 20 i)) ((q (i+1)-q i)/(gr 20 (i+1)-gr 20 i)) ((s (i+1)-s i)/(gr 20 (i+1)-gr 20 i))
lemma cell {u : ℝ → ℝ} (hu : Test u) {x y A V G p q s a b c : ℝ} (xy : x<y) (h : 0<ric A V G p q s a b c)
    (k : 0<ric A V G (p+a*(y-x)) (q+b*(y-x)) (s+c*(y-x)) a b c) (J : ℝ) :
    (p+a*(y-x))*u y^2+2*((q+b*(y-x))*u y*(J+G*∫ r in x..y, u r))+(s+c*(y-x))*(J+G*∫ r in x..y, u r)^2-(p*u x^2+2*(q*u x*J)+s*J^2) ≤ A*(∫ r in x..y, deriv u r^2)+V*∫ r in x..y, u r^2 := by
  have cu := hu.smooth.continuous
  --> cu : Continuous u
  have cd := hu.smooth.continuous_deriv (by simp)
  --> cd : Continuous (deriv u)
  have du (r) := (hu.smooth.differentiable (by simp) r).hasDerivAt
  --> du : ∀ (r : ℝ), HasDerivAt u (deriv u r) r
  have dI (r) := ((cu.integral_hasStrictDerivAt x r).hasDerivAt.const_mul G).const_add J
  --> dI : ∀ (r : ℝ), HasDerivAt (fun x_1 => J + G * ∫ (x : ℝ) in x..x_1, u x) (G * u r) r
  have dl (p a r : ℝ) := (((hasDerivAt_id' r).sub_const x).const_mul a).const_add p
  --> dl : ∀ (p a r : ℝ), HasDerivAt (fun x_1 => p + a * (x_1 - x)) (a * 1) r
  have D (r) := (((dl p a r).fun_mul ((du r).fun_pow 2)).fun_add ((((dl q b r).fun_mul (du r)).fun_mul (dI r)).const_mul 2)).fun_add ((dl s c r).fun_mul ((dI r).fun_pow 2))
  have := intervalIntegral.sub_le_integral_of_hasDeriv_right_of_le (φ:=fun r => A*deriv u r^2+V*u r^2) xy.le (fun r _ => (D r).continuousAt.continuousWithinAt) (fun r _ => (D r).hasDerivWithinAt) (Continuous.integrableOn_Icc (by fun_prop)) (fun r hr => by
    --> r : ℝ;  hr : r ∈ Set.Ioo x y
    --> ⊢ a * 1 * u r ^ 2 + (p + a * (r - x)) * (↑2 * u r ^ (2 - 1) * deriv u r) + 2 * ((b * 1 * u r + (q + b * (r - x)) * deriv u r) * (J + G * ∫ (x : ℝ) in x..r, u x) + (q + b * (r - x)) * u r * (G * u r)) + (c * 1 * (J + G * ∫ (x : ℝ) in x..r, u x) ^ 2 + (s + c * (r - x)) * (↑2 * (J + G * ∫ (x : ℝ) in x..r, u x) ^ (2 - 1) * (G * u r))) ≤ A * deriv u r ^ 2 + V * u r ^ 2
    have h1 := mul_nonneg (sub_pos.2 hr.2).le (ric_ok h (u r) (deriv u r) (J+G*∫ r in x..r, u r))
    --> h1 : 0 ≤ (y - r) * (A * deriv u r ^ 2 + V * u r ^ 2 - (a * u r ^ 2 + 2 * b * u r * (J + G * ∫ (r : ℝ) in x..r, u r) + c * (J + G * ∫ (r : ℝ) in x..r, u r) ^ 2 + 2 * p * u r * deriv u r + 2 * q * (deriv u r * (J + G * ∫ (r : ℝ) in x..r, u r) + G * u r ^ 2) + 2 * s * (J + G * ∫ (r : ℝ) in x..r, u r) * G * u r))
    have h2 := mul_nonneg (sub_pos.2 hr.1).le (ric_ok k (u r) (deriv u r) (J+G*∫ r in x..r, u r))
    --> h2 : 0 ≤ (r - x) * (A * deriv u r ^ 2 + V * u r ^ 2 - (a * u r ^ 2 + 2 * b * u r * (J + G * ∫ (r : ℝ) in x..r, u r) + c * (J + G * ∫ (r : ℝ) in x..r, u r) ^ 2 + 2 * (p + a * (y - x)) * u r * deriv u r + 2 * (q + b * (y - x)) * (deriv u r * (J + G * ∫ (r : ℝ) in x..r, u r) + G * u r ^ 2) + 2 * (s + c * (y - x)) * (J + G * ∫ (r : ℝ) in x..r, u r) * G * u r))
    apply le_of_mul_le_mul_left _ (sub_pos.2 xy)
    --> ⊢ (y - x) * (… + …) ≤ (y - x) * (A * deriv u r ^ 2 + V * u r ^ 2)
    simp only [Nat.cast_ofNat,Nat.reduceSub]
    --> ⊢ (y - x) * (a * 1 * u r ^ 2 + (p + a * (r - x)) * (2 * u r ^ 1 * deriv u r) + … + (… + (s + c * (r - x)) * (2 * (J + G * ∫ (x : ℝ) in x..r, u x) ^ 1 * (G * u r)))) ≤ …
    linear_combination h1+h2)
  --> this : (p + a * (y - x)) * u y ^ 2 + 2 * ((q + b * (y - x)) * u y * (J + G * ∫ (x : ℝ) in x..y, u x)) + (s + c * (y - x)) * (J + G * ∫ (x : ℝ) in x..y, u x) ^ 2 - ((p + a * (x - x)) * u x ^ 2 + 2 * ((q + b * (x - x)) * u x * (J + G * ∫ (x : ℝ) in x..x, u x)) + (s + c * (x - x)) * (J + G * ∫ (x : ℝ) in x..x, u x) ^ 2) ≤ ∫ (y : ℝ) in x..y, A * deriv u y ^ 2 + V * u y ^ 2
  rw [intervalIntegral.integral_add (Continuous.intervalIntegrable (by fun_prop) _ _) (Continuous.intervalIntegrable (by fun_prop) _ _)] at this
  --> this : … ≤ (∫ (x : ℝ) in x..y, A * deriv u x ^ 2) + ∫ (x : ℝ) in x..y, V * u x ^ 2
  simpa using this
lemma chain {u : ℝ → ℝ} (hu : Test u) {n A V G p q s} (h : Cert n A V G p q s) (h0 : p 0 ≤ 0) :
    p n*u (gr 20 n)^2+2*(q n*u (gr 20 n)*∑ i ∈ range n, G i*∫ r in gr 20 i..gr 20 (i+1), u r)+s n*(∑ i ∈ range n, G i*∫ r in gr 20 i..gr 20 (i+1), u r)^2 ≤
    (∑ i ∈ range n, A i*∫ r in gr 20 i..gr 20 (i+1), deriv u r^2)+∑ i ∈ range n, V i*∫ r in gr 20 i..gr 20 (i+1), u r^2 := by
  induction n with
  --> h : Cert 0 A V G p q s
  --> ⊢ p 0 * u (gr 20 0) ^ 2 + 2 * (q 0 * u (gr 20 0) * ∑ i ∈ range 0, …) + s 0 * (∑ i ∈ range 0, …) ^ 2 ≤ (∑ i ∈ range 0, …) + ∑ i ∈ range 0, …
  | zero => simpa using mul_nonpos_of_nonpos_of_nonneg h0 (sq_nonneg (u (gr 20 0)))
  | succ n ih =>
    --> ih : Cert n A V G p q s → p n * u (gr 20 n) ^ 2 + 2 * (q n * u (gr 20 n) * ∑ i ∈ range n, G i * ∫ (r : ℝ) in gr 20 i..gr 20 (i + 1), u r) + s n * (∑ i ∈ range n, G i * ∫ (r : ℝ) in gr 20 i..gr 20 (i + 1), u r) ^ 2 ≤ (∑ i ∈ range n, A i * ∫ (r : ℝ) in gr 20 i..gr 20 (i + 1), deriv u r ^ 2) + ∑ i ∈ range n, V i * ∫ (r : ℝ) in gr 20 i..gr 20 (i + 1), u r ^ 2
    --> h : Cert (n + 1) A V G p q s
    --> ⊢ p (n + 1) * u (gr 20 (n + 1)) ^ 2 + 2 * (q (n + 1) * u (gr 20 (n + 1)) * ∑ i ∈ range (n + 1), …) + s (n + 1) * (∑ i ∈ range (n + 1), …) ^ 2 ≤ (∑ i ∈ range (n + 1), …) + ∑ i ∈ range (n + 1), …
    have a := ih fun i hi => h i (by omega)
    --> a : p n * u (gr 20 n) ^ 2 + 2 * (q n * u (gr 20 n) * ∑ i ∈ range n, G i * ∫ (r : ℝ) in gr 20 i..gr 20 (i + 1), u r) + s n * (∑ i ∈ range n, G i * ∫ (r : ℝ) in gr 20 i..gr 20 (i + 1), u r) ^ 2 ≤ (∑ i ∈ range n, A i * ∫ (r : ℝ) in gr 20 i..gr 20 (i + 1), deriv u r ^ 2) + ∑ i ∈ range n, V i * ∫ (r : ℝ) in gr 20 i..gr 20 (i + 1), u r ^ 2
    have xy := grm 20 (lt_add_one n)
    --> xy : gr 20 n < gr 20 (n + 1)
    have e (a b : ℝ) : a+(b-a)/(gr 20 (n+1)-gr 20 n)*(gr 20 (n+1)-gr 20 n)=b := by rw [div_mul_cancel₀ _ (sub_pos.2 xy).ne']; /-> ⊢ a + (b - a) = b -/ ring
    have b := cell hu xy (h n (by omega) 0 (by omega)) (by simpa only [add_zero,e] using h n (by omega) 1 (by omega)) (∑ i ∈ range n, G i*∫ r in gr 20 i..gr 20 (i+1), u r)
    simp only [add_zero,e] at b
    simp only [sum_range_succ]; /-> ⊢ p (n + 1) * u (gr 20 (n + 1)) ^ 2 + 2 * (q (n + 1) * u (gr 20 (n + 1)) * ((∑ i ∈ range n, …) + G n * ∫ (r : ℝ) in gr 20 n..gr 20 (n + 1), u r)) + s (n + 1) * ((∑ i ∈ range n, …) + G n * ∫ (r : ℝ) in gr 20 n..gr 20 (n + 1), u r) ^ 2 ≤ ((∑ i ∈ range n, …) + A n * ∫ (r : ℝ) in gr 20 n..gr 20 (n + 1), deriv u r ^ 2) + ((∑ i ∈ range n, …) + V n * ∫ (r : ℝ) in gr 20 n..gr 20 (n + 1), u r ^ 2) -/ linarith
def sv (n c) (r : ℝ) := st 20 n c r/r^2
lemma grp (i) : 0<gr 20 i := by unfold gr; /-> ⊢ 0 < ((↑i + ↑20) / 20000) ^ 2 -/ positivity
lemma sv_eq (n c r) : r^2*sv n c r=st 20 n c r := by
  unfold sv
  --> ⊢ r ^ 2 * (st 20 n c r / r ^ 2) = st 20 n c r
  rcases st_cases 20 n r with ⟨i,_,a,_⟩|⟨_,e⟩
  --> i : ℕ;  left✝ : i < n;  a : gr 20 i ≤ r
  --> right✝ : r < gr 20 (i + 1) ∧ ∀ (c : ℕ → ℝ), st 20 n c r = c i
  · have := (grp i).trans_le a; /-> this : 0 < r -/ field_simp
  --> left✝ : r < gr 20 0 ∨ gr 20 n ≤ r;  e : ∀ (c : ℕ → ℝ), st 20 n c r = 0
  · simp [e]
lemma sv_rapid (n c) (R : Space) : Rapid fun x => sv n c ‖x-R‖ := by
  refine Rapid.mono (g:=fun x => (∑ i ∈ range n, |c i|)/gr 20 0^2*(exp (gr 20 n)*exp (-1*‖x-R‖))) (by fun_prop (disch := positivity)) (by unfold sv; fun_prop) fun x => ?_
  --> x : Space
  --> ⊢ |sv n c ‖x - R‖| ≤ (∑ i ∈ range n, |c i|) / gr 20 0 ^ 2 * (rexp (gr 20 n) * rexp (-1 * ‖x - R‖))
  rcases st_cases 20 n ‖x-R‖ with ⟨i,hi,a,b,_⟩|⟨_,e⟩
  --> i : ℕ;  hi : i < n;  a : gr 20 i ≤ ‖x - R‖;  b : ‖x - R‖ < gr 20 (i + 1)
  --> right✝ : ∀ (c : ℕ → ℝ), st 20 n c ‖x - R‖ = c i
  · refine le_trans ?_ (le_mul_of_one_le_right (by positivity) ?_)
    --> ⊢ |sv n c ‖x - R‖| ≤ (∑ i ∈ range n, |c i|) / gr 20 0 ^ 2
    · rw [sv,abs_div,abs_sq]
      --> ⊢ |st 20 n c ‖x - R‖| / ‖x - R‖ ^ 2 ≤ (∑ i ∈ range n, |c i|) / gr 20 0 ^ 2
      have := grp 0
      --> this : 0 < gr 20 0
      gcongr
      --> ⊢ |st 20 n c ‖x - R‖| ≤ ∑ i ∈ range n, |c i|
      exacts [st_bd ..,((grm 20).monotone (Nat.zero_le i)).trans a]
    --> ⊢ 1 ≤ rexp (gr 20 n) * rexp (-1 * ‖x - R‖)
    · rw [←exp_add]; apply one_le_exp; /-> ⊢ 0 ≤ gr 20 n + -1 * ‖x - R‖ -/ linarith [(grm 20).monotone (show i+1≤n from hi)]
  --> left✝ : ‖x - R‖ < gr 20 0 ∨ gr 20 n ≤ ‖x - R‖;  e : ∀ (c : ℕ → ℝ), st 20 n c ‖x - R‖ = 0
  · simp only [sv,e,zero_div,abs_zero]; /-> ⊢ 0 ≤ (∑ i ∈ range n, |c i|) / gr 20 0 ^ 2 * (rexp (gr 20 n) * rexp (-1 * ‖x - R‖)) -/ positivity
lemma radial {u : ℝ → ℝ} (hu : Test u) {n} {T V G p q s : ℕ → ℝ} (l : ℕ) (hT : ∀ i<n, 0≤T i)
    (h : Cert n (fun i => T i*gr 20 i^2/2) (fun i => V i+l*(l+1)/2*T i) G p q s) (h0 : p 0 ≤ 0) (h1 : p n=0) (h2 : q n=0) :
    s n*(∫ r in Set.Ioi 0, st 20 n G r*u r)^2 ≤ radialEnergy (st 20 n T) (sv n V) l u := by
  have cu := hu.smooth.continuous
  --> cu : Continuous u
  have cd := hu.smooth.continuous_deriv (by simp)
  --> cd : Continuous (deriv u)
  have a := chain hu h h0
  --> a : p n * u (gr 20 n) ^ 2 + 2 * (q n * u (gr 20 n) * ∑ i ∈ range n, G i * ∫ (r : ℝ) in gr 20 i..gr 20 (i + 1), u r) + s n * (∑ i ∈ range n, G i * ∫ (r : ℝ) in gr 20 i..gr 20 (i + 1), u r) ^ 2 ≤ (∑ i ∈ range n, T i * gr 20 i ^ 2 / 2 * ∫ (r : ℝ) in gr 20 i..gr 20 (i + 1), deriv u r ^ 2) + ∑ i ∈ range n, (V i + ↑l * (↑l + 1) / 2 * T i) * ∫ (r : ℝ) in gr 20 i..gr 20 (i + 1), u r ^ 2
  have i1 (c) := st_int 20 n c (g:=fun r => deriv u r^2) (by fun_prop)
  --> i1 : ∀ (c : ℕ → ℝ), Integrable (fun r => st 20 n c r * deriv u r ^ 2) (volume.restrict (Set.Ioi 0)) ∧ ∫ (r : ℝ) in Set.Ioi 0, st 20 n c r * deriv u r ^ 2 = ∑ i ∈ range n, c i * ∫ (r : ℝ) in gr 20 i..gr 20 (i + 1), deriv u r ^ 2
  have i2 (c) := st_int 20 n c (g:=fun r => u r^2) (by fun_prop)
  --> i2 : ∀ (c : ℕ → ℝ), Integrable (fun r => st 20 n c r * u r ^ 2) (volume.restrict (Set.Ioi 0)) ∧ ∫ (r : ℝ) in Set.Ioi 0, st 20 n c r * u r ^ 2 = ∑ i ∈ range n, c i * ∫ (r : ℝ) in gr 20 i..gr 20 (i + 1), u r ^ 2
  rw [←(i1 _).2,←(i2 _).2,←(st_int 20 n G cu).2,←integral_add (i1 _).1 (i2 _).1] at a
  --> a : p n * u (gr 20 n) ^ 2 + 2 * (q n * u (gr 20 n) * ∫ (r : ℝ) in Set.Ioi 0, st 20 n G r * u r) + s n * (∫ (r : ℝ) in Set.Ioi 0, st 20 n G r * u r) ^ 2 ≤ ∫ (a : ℝ) in Set.Ioi 0, st 20 n (fun i => T i * gr 20 i ^ 2 / 2) a * deriv u a ^ 2 + st 20 n (fun i => V i + ↑l * (↑l + 1) / 2 * T i) a * u a ^ 2
  simp only [h1,h2,zero_mul,mul_zero,zero_add] at a
  --> a : s n * (∫ (r : ℝ) in Set.Ioi 0, st 20 n G r * u r) ^ 2 ≤ ∫ (a : ℝ) in Set.Ioi 0, st 20 n (fun i => T i * gr 20 i ^ 2 / 2) a * deriv u a ^ 2 + st 20 n (fun i => V i + ↑l * (↑l + 1) / 2 * T i) a * u a ^ 2
  simp only [radialEnergy,sv_eq]
  --> ⊢ … ≤ ∫ (r : ℝ) in Set.Ioi 0, st 20 n T r * ((r ^ 2 * deriv u r ^ 2 + ↑l * (↑l + 1) * u r ^ 2) / 2) + st 20 n V r * u r ^ 2
  refine a.trans (integral_mono ((i1 _).1.add (i2 _).1) ((st_int _ _ _ (by fun_prop)).1.add (i2 _).1) fun r => ?_)
  --> r : ℝ
  --> ⊢ st 20 n (fun i => T i * gr 20 i ^ 2 / 2) r * deriv u r ^ 2 + st 20 n (fun i => V i + ↑l * (↑l + 1) / 2 * T i) r * u r ^ 2 ≤ …
  rcases st_cases 20 n r with ⟨i,hi,a,b,e⟩|⟨_,e⟩
  --> i : ℕ;  hi : i < n;  a : gr 20 i ≤ r;  b : r < gr 20 (i + 1);  e : ∀ (c : ℕ → ℝ), st 20 n c r = c i
  · simp only [e]
    --> ⊢ T i * gr 20 i ^ 2 / 2 * deriv u r ^ 2 + (V i + ↑l * (↑l + 1) / 2 * T i) * u r ^ 2 ≤ T i * … + V i * u r ^ 2
    have := mul_le_mul_of_nonneg_left (pow_le_pow_left₀ (gr0 _ _) a 2) (mul_nonneg (hT i hi) (sq_nonneg (deriv u r)))
    --> this : T i * deriv u r ^ 2 * gr 20 i ^ 2 ≤ T i * deriv u r ^ 2 * r ^ 2
    linarith
  --> left✝ : r < gr 20 0 ∨ gr 20 n ≤ r;  e : ∀ (c : ℕ → ℝ), st 20 n c r = 0
  · simp [e]
def orb (n c) (R x : Space) := sv n c ‖x-R‖*√(1/(4*Real.pi))
@[fun_prop] lemma orb_rapid (n c R) : Rapid (orb n c R) := (sv_rapid n c R).mul_slow (.const _)
lemma orb_sq (n c R x) : orb n c R x^2=sv n c ‖x-R‖^2/(4*Real.pi) := by
  rw [orb,mul_pow,sq_sqrt (by positivity)]; /-> ⊢ sv n c ‖x - R‖ ^ 2 * (1 / (4 * π)) = sv n c ‖x - R‖ ^ 2 / (4 * π) -/ ring
lemma orb_norm (n c R) : ∫ x, orb n c R x^2 ≤ ∑ i ∈ range n, c i^2/gr 20 i^2*(gr 20 (i+1)-gr 20 i) := by
  simp only [orb_sq,integral_div]
  --> ⊢ (∫ (a : Space), sv n c ‖a - R‖ ^ 2) / (4 * π) ≤ …
  rw [div_le_iff₀' (by positivity)]
  --> ⊢ ∫ (a : Space), sv n c ‖a - R‖ ^ 2 ≤ 4 * π * ∑ i ∈ range n, c i ^ 2 / gr 20 i ^ 2 * (gr 20 (i + 1) - gr 20 i)
  refine rad_le 20 n _ R (fun r => sv n c r^2) (fun _ => sq_nonneg _) fun r => ?_
  --> r : ℝ  ⊢ r ^ 2 * sv n c r ^ 2 ≤ st 20 n (fun i => c i ^ 2 / gr 20 i ^ 2) r
  rw [sq (sv _ _ _),←mul_assoc,sv_eq,sv,←mul_div_assoc,←sq]
  --> ⊢ st 20 n c r ^ 2 / r ^ 2 ≤ st 20 n (fun i => c i ^ 2 / gr 20 i ^ 2) r
  rcases st_cases 20 n r with ⟨i,hi,a,b,e⟩|⟨_,e⟩
  --> i : ℕ;  hi : i < n;  a : gr 20 i ≤ r;  b : r < gr 20 (i + 1);  e : ∀ (c : ℕ → ℝ), st 20 n c r = c i
  · have := grp i
    --> this : 0 < gr 20 i
    simp only [e]; /-> ⊢ c i ^ 2 / r ^ 2 ≤ c i ^ 2 / gr 20 i ^ 2 -/ gcongr
  --> left✝ : r < gr 20 0 ∨ gr 20 n ≤ r;  e : ∀ (c : ℕ → ℝ), st 20 n c r = 0
  · simp [e]
lemma orb_ov (n c R) {u : Space → ℝ} (hu : Test u) : ∫ x, orb n c R x*u x = ∫ r in Set.Ioi 0, st 20 n c r*partialWave R 0 0 u r := by
  have e (x) : timesHarmonic (sv n c) 0 0 (x-R)=orb n c R x := by
    simp [timesHarmonic,orb,solidHarmonic,legendreFactor]
  have := integral_timesHarmonic_mul (R:=sv n c) (l:=0) (m:=0) (f:=u) R (by simp only [e]; /-> ⊢ Integrable (fun x => orb n c R x * u x) volume -/ exact ((orb_rapid n c R).mul_slow hu.rapid.slow).integrable)
  --> this : ∫ (x : Space), timesHarmonic (sv n c) 0 0 (x - R) * u x = ∫ (r : ℝ) in Set.Ioi 0, r ^ 2 * (sv n c r * partialWave R 0 0 u r)
  simpa only [e,←mul_assoc,sv_eq] using this
lemma atom {n} {T V F P : ℕ → ℝ} (z : ℝ) (hT : ∀ i<n, 0≤T i)
    (h0 : ∀ u, Test u → -(∫ r in Set.Ioi 0, st 20 n (fun i => Real.cos z*F i+Real.sin z*P i) r*u r)^2 ≤ radialEnergy (st 20 n T) (sv n V) 0 u)
    (h1 : ∀ u, Test u → 0 ≤ radialEnergy (st 20 n T) (sv n V) 1 u) (R) {u : Space → ℝ} (hu : Test u) :
    0 ≤ (∫ x, st 20 n T ‖x-R‖*(gradSq u x/2)+sv n V ‖x-R‖*u x^2)+((∫ x, orb n F R x*u x)^2+(∫ x, orb n P R x*u x)^2) := by
  have li (c) : LocallyIntegrable (st 20 n c) := (memLp_top_of_bound (st_meas 20 n c).aestronglyMeasurable _ (.of_forall (st_bd 20 n c))).locallyIntegrable le_top
  have a := sum_radialEnergy_le R 1 hu (fun r _ => st_nn hT r) (li T) (by simpa only [sv_eq] using li V) (st_meas _ _ _) (by unfold sv; fun_prop) h1
  --> a : ∑ l ∈ range 1, ∑ m ∈ Icc (-↑l) ↑l, radialEnergy (fun r => st 20 n T r) (sv n V) l (partialWave R l m u) ≤ ∫ (x : Space), st 20 n T ‖x - R‖ * (gradSq u x / 2) + sv n V ‖x - R‖ * u x ^ 2
  simp at a
  --> a : radialEnergy (fun r => st 20 n T r) (sv n V) 0 (partialWave R 0 0 u) ≤ …
  rw [orb_ov _ _ _ hu,orb_ov _ _ _ hu]
  --> ⊢ 0 ≤ … + ((∫ (r : ℝ) in Set.Ioi 0, st 20 n F r * partialWave R 0 0 u r) ^ 2 + (∫ (r : ℝ) in Set.Ioi 0, st 20 n P r * partialWave R 0 0 u r) ^ 2)
  have t := test_partialWave hu R 0 0
  --> t : Test (partialWave R 0 0 u)
  generalize partialWave R 0 0 u = v at *
  --> v : ℝ → ℝ;  a : radialEnergy (fun r => st 20 n T r) (sv n V) 0 v ≤ …;  t : Test v
  --> ⊢ 0 ≤ … + ((∫ (r : ℝ) in Set.Ioi 0, st 20 n F r * v r) ^ 2 + (∫ (r : ℝ) in Set.Ioi 0, st 20 n P r * v r) ^ 2)
  have b := h0 v t
  --> b : -(∫ (r : ℝ) in Set.Ioi 0, st 20 n (fun i => cos z * F i + sin z * P i) r * v r) ^ 2 ≤ radialEnergy (st 20 n T) (sv n V) 0 v
  have e (r) : st 20 n (fun i => Real.cos z*F i+Real.sin z*P i) r*v r=Real.cos z*(st 20 n F r*v r)+Real.sin z*(st 20 n P r*v r) := by
    rcases st_cases 20 n r with ⟨i,_,_,_,e⟩|⟨_,e⟩ <;> simp only [e] <;> ring
  have I (c) := (st_int 20 n c t.smooth.continuous).1
  --> I : ∀ (c : ℕ → ℝ), Integrable (fun r => st 20 n c r * v r) (volume.restrict (Set.Ioi 0))
  simp only [e] at b
  --> b : -(∫ (r : ℝ) in Set.Ioi 0, cos z * (st 20 n F r * v r) + sin z * (st 20 n P r * v r)) ^ 2 ≤ …
  rw [integral_add ((I _).const_mul _) ((I _).const_mul _),integral_const_mul,integral_const_mul] at b
  --> b : -((cos z * ∫ (a : ℝ) in Set.Ioi 0, st 20 n F a * v a) + sin z * ∫ (a : ℝ) in Set.Ioi 0, st 20 n P a * v a) ^ 2 ≤ …
  have cs (x y : ℝ) : (Real.cos z*x+Real.sin z*y)^2 ≤ x^2+y^2 := by
    linear_combination sq_nonneg (Real.sin z*x-Real.cos z*y)+(x^2+y^2)*sin_sq_add_cos_sq z
  linarith [cs (∫ r in Set.Ioi 0, st 20 n F r*v r) (∫ r in Set.Ioi 0, st 20 n P r*v r)]
lemma sc_eq : sc = softCoulomb := by ext m r; rw [softCoulomb_eq_boys]; rfl
lemma sc_anti {m a b : ℝ} (hm : 0≤ m) (ha : 0≤a) (h : a≤b) : sc m b ≤ sc m a :=
  mul_le_mul_of_nonneg_left (boys_antitone 0 (by gcongr)) (by positivity)
lemma sc_min {m a b r : ℝ} (q : ℝ) (hm : 0≤ m) (ha : 0≤a) (h : a≤r) (k : r≤b) : min (q*sc m a) (q*sc m b) ≤ q*sc m r := by
  rcases le_total 0 q with p|p
  --> p : 0 ≤ q
  · exact min_le_of_right_le (mul_le_mul_of_nonneg_left (sc_anti hm (ha.trans h) k) p)
  --> p : q ≤ 0
  · exact min_le_of_left_le (mul_le_mul_of_nonpos_left (sc_anti hm ha h) p)
end My
end
end

-- Module Pr
def Pr.Facts : Prop :=
  ((0 : ℝ) < (Numerics.«mu»)) ∧
  (∀ «t» : ℕ, «t» < (3 : ℕ) → (∀ «k» : ℕ, «k» < (3 : ℕ) → ((0 : ℝ) < (Numerics.«gb» «t» «k»)))) ∧
  (∀ «t» : ℕ, «t» < (3 : ℕ) → (((2 : ℝ) * (Numerics.«rho» «t»)) < (Numerics.«gr» (0 : ℕ) (Numerics.«pn» «t»)))) ∧
  (∀ «t» : ℕ, «t» < (3 : ℕ) → (∀ … (the rest restates the numerics in Lean)
section
noncomputable section
namespace My
open QM Numerics Finset Real
def mix (n : ℕ) (d b : ℕ → ℝ) (r : ℝ) := ∑ k ∈ range n, d k*exp (-b k*r^2)
lemma mix_bd {n} (d : ℕ → ℝ) {b : ℕ → ℝ} (h : ∀ k<n, 0<b k) {x y r : ℝ} (h0 : 0≤x) (h1 : x≤r) (h2 : r≤y) :
    |mix n d b x-mix n d b r| ≤ ∑ k ∈ range n, |d k| *(exp (-b k*x^2)-exp (-b k*y^2)) := by
  rw [mix,mix,←sum_sub_distrib]
  --> ⊢ |∑ x_1 ∈ range n, (d x_1 * rexp (-b x_1 * x ^ 2) - d x_1 * rexp (-b x_1 * r ^ 2))| ≤ …
  refine (abs_sum_le_sum_abs _ _).trans (sum_le_sum fun k hk => ?_)
  --> k : ℕ;  hk : k ∈ range n
  --> ⊢ |d k * rexp (-b k * x ^ 2) - d k * rexp (-b k * r ^ 2)| ≤ |d k| * (rexp (-b k * x ^ 2) - rexp (-b k * y ^ 2))
  have := h k (mem_range.1 hk)
  --> this : 0 < b k
  have := h0.trans h1
  --> this : 0 ≤ r
  simp only [neg_mul]
  --> ⊢ |d k * rexp (-(b k * x ^ 2)) - d k * rexp (-(b k * r ^ 2))| ≤ |d k| * (rexp (-(b k * x ^ 2)) - rexp (-(b k * y ^ 2)))
  rw [←mul_sub,abs_mul,abs_of_nonneg (a:=_-_) (sub_nonneg.2 (by gcongr))]
  --> ⊢ |d k| * (rexp (-(b k * x ^ 2)) - rexp (-(b k * r ^ 2))) ≤ …
  gcongr
lemma mix_rapid {n} (d : ℕ → ℝ) {b : ℕ → ℝ} (h : ∀ k<n, 0<b k) (R : Space) : Rapid fun x => mix n d b ‖x-R‖ :=
  Rapid.sum _ fun k hk => by have := h k (mem_range.1 hk); fun_prop (disch := positivity)
lemma conv {d b : ℕ → ℝ} (h : ∀ k<9, 0<b k) (R : Space) {K : Space → ℝ} (hK : Slow K) (k2 : Slow fun y : Config 2 => K (y 0-y 1)) :
    ∫ y : Config 2, mix 9 d b ‖y 0-R‖*mix 9 d b ‖y 1-R‖*K (y 0-y 1) =
    ∑ k ∈ range 9, ∑ l ∈ range 9, d k*d l*√(Real.pi/(b k+b l))^3*∫ x, K (x-R)*exp (-(b k*b l/(b k+b l))*‖x-R‖^2) := by
  have r (k) (hk : k∈range 9) : Rapid fun x : Space => exp (-b k*‖x-R‖^2) := by
    have := h k (mem_range.1 hk); /-> this : 0 < b k -/ fun_prop (disch := positivity)
  have I (k hk l hl) := (((r k hk).pair (r l hl)).mul_slow k2).integrable
  --> I : ∀ k ∈ range 9, ∀ l ∈ range 9, Integrable (fun x => rexp (-b k * ‖x 0 - R‖ ^ 2) * rexp (-b l * ‖x 1 - R‖ ^ 2) * K (x 0 - x 1)) volume
  have e (x y z : ℝ) : mix 9 d b x*mix 9 d b y*z=∑ k ∈ range 9, ∑ l ∈ range 9, d k*d l*(exp (-b k*x^2)*exp (-b l*y^2)*z) := by
    rw [mix,mix,sum_mul_sum]; simp only [sum_mul]
    --> ⊢ ∑ x_1 ∈ range 9, ∑ i ∈ range 9, d x_1 * rexp (-b x_1 * x ^ 2) * (d i * rexp (-b i * y ^ 2)) * z = …
    exact sum_congr rfl fun _ _ => sum_congr rfl fun _ _ => by ring
  simp only [e]
  --> ⊢ ∫ (y : Config 2), ∑ k ∈ range 9, ∑ l ∈ range 9, d k * d l * (rexp (-b k * ‖y 0 - R‖ ^ 2) * rexp (-b l * ‖y 1 - R‖ ^ 2) * K (y 0 - y 1)) = …
  rw [integral_finsetSum _ fun k hk => integrable_finsetSum _ fun l hl => (I k hk l hl).const_mul _]
  --> ⊢ ∑ i ∈ range 9, ∫ (a : Config 2), ∑ i_1 ∈ range 9, d i * d i_1 * (rexp (-b i * ‖a 0 - R‖ ^ 2) * rexp (-b i_1 * ‖a 1 - R‖ ^ 2) * K (a 0 - a 1)) = …
  refine sum_congr rfl fun k hk => ?_
  --> k : ℕ;  hk : k ∈ range 9
  --> ⊢ ∫ (a : Config 2), ∑ i ∈ range 9, d k * d i * (rexp (-b k * ‖a 0 - R‖ ^ 2) * rexp (-b i * ‖a 1 - R‖ ^ 2) * K (a 0 - a 1)) = …
  rw [integral_finsetSum _ fun l hl => (I k hk l hl).const_mul _]
  --> ⊢ ∑ i ∈ range 9, ∫ (a : Config 2), … = …
  refine sum_congr rfl fun l hl => ?_
  --> l : ℕ;  hl : l ∈ range 9
  --> ⊢ ∫ (a : Config 2), d k * d l * (rexp (-b k * ‖a 0 - R‖ ^ 2) * rexp (-b l * ‖a 1 - R‖ ^ 2) * K (a 0 - a 1)) = …
  rw [integral_const_mul,(integral_two_particles (I k hk l hl)).1,mul_assoc (d k*d l)]
  --> ⊢ d k * d l * ∫ (y : Space) (z : Space), rexp (-b k * ‖![y, z] 0 - R‖ ^ 2) * rexp (-b l * ‖![y, z] 1 - R‖ ^ 2) * K (![y, z] 0 - ![y, z] 1) = d k * d l * (√(π / (b k + b l)) ^ 3 * …)
  congr 1
  --> ⊢ … = √(π / (b k + b l)) ^ 3 * …
  simpa [hermiteGauss,qm_gauss_derivative,norm_sub_rev R] using hermiteGauss_interaction (l:=0) (m:=0) (P:=R) (Q:=R) (h k (mem_range.1 hk)) (h l (mem_range.1 hl)) hK.weight
def ww (r : ℝ) := 1/r-softCoulomb mu r
lemma sc_one (m : ℝ) {r : ℝ} (h : 0<r) : softCoulomb m r=softCoulomb (m*r) 1/r := by
  rw [softCoulomb_eq_erf _ h.ne',softCoulomb_eq_erf _ one_ne_zero]; /-> ⊢ erf (m * r) / r = erf (m * r * 1) / 1 / r -/ simp
lemma ww_nn {x y : Space} (h : x≠y) : 0≤ww ‖x-y‖ := sub_nonneg.2 (softCoulomb_le _ (norm_sub_pos_iff.2 h))
lemma ww_wt {N} (i j : Fin N) : Weight fun x : Config N => ww ‖x i-x j‖ :=
  Weight.sub (by fun_prop) (slow_softCoulomb _ (by fun_prop)).weight
def both (t : ℕ) (R : Space) : Set (Config 2) := {y | ‖y 0-R‖<rho t} ∩ {y | ‖y 1-R‖<rho t}
lemma both_m (t R) : MeasurableSet (both t R) := (measurableSet_lt (by fun_prop) (by fun_prop)).inter (measurableSet_lt (by fun_prop) (by fun_prop))
lemma pair1 (H : Pr.Facts) {t} (ht : t<3) (R) {u : Config 2 → ℝ} (hu : Test u) :
    (∫ y, orb 59980 (oF t) R (y 0)*orb 59980 (oF t) R (y 1)*u y)^2 ≤ ∫ y, (both t R).indicator (fun y => ww ‖y 0-y 1‖*u y^2) y := by
  obtain ⟨hm,hb,hn,hw,hf,hD,-⟩ := H
  --> hm : 0 < mu;  hb : ∀ t < 3, ∀ k < 3, 0 < gb t k;  hn : ∀ t < 3, 2 * rho t < gr 0 (pn t)
  --> hw : ∀ t < 3, ∀ i < pn t, 0 < wk i
  --> hf : ∀ t < 3, ∀ i < 59980, oF t i = 0 ∨ gr 20 (i + 1) ≤ rho t ∧ |oF t i| / gr 20 i ^ 2 * √(1 / (4 * π)) ≤ ∑ k ∈ range 3, gd t k * rexp (-gb t k * gr 20 i ^ 2) - ∑ k ∈ range 3, |gd t k| * (rexp (-gb t k * gr 20 i ^ 2) - rexp (-gb t k * gr 20 (i + 1) ^ 2))
  --> hD : ∀ t < 3, 4 * π * ∑ i ∈ range (pn t), gr 0 (i + 1) ^ 2 * (1 / wk i * (|∑ k ∈ range 81, d4 t k * rexp (-b4 t k * gr 0 i ^ 2)| + ∑ k ∈ range 81, |d4 t k| * (rexp (-b4 t k * gr 0 i ^ 2) - rexp (-b4 t k * gr 0 (i + 1) ^ 2)))) * (gr 0 (i + 1) - gr 0 i) ≤ 1
  try simp only [mem_range] at hb hn hw hf hD
  replace hb := hb t ht
  --> hb : ∀ k < 3, 0 < gb t k
  have hb2 (k) (hk : k<9) : 0<b2 t k := add_pos (hb _ (by omega)) (hb _ (by omega))
  have hb4 (k) (hk : k<81) : 0<b4 t k := by
    have := hb2 (k/9) (by omega); have := hb2 (k%9) (by omega); unfold b4; /-> this✝ : 0 < b2 t (k / 9);  this : 0 < b2 t (k % 9)  ⊢ 0 < b2 t (k / 9) * b2 t (k % 9) / (b2 t (k / 9) + b2 t (k % 9)) -/ positivity
  let B := st 0 (pn t) fun i => 1/wk i
  have B0 (r) : 0≤B r := st_nn (fun i hi => (one_div_pos.2 (hw t ht i hi)).le) r
  have sq' (r) : mix 9 (d2 t) (b2 t) r=mix 3 (gd t) (gb t) r^2 := by
    simp [mix,sum_range_succ,d2,b2,add_mul,exp_add]; ring
  have rf := orb_rapid 59980 (oF t) R
  --> rf : Rapid (orb 59980 (oF t) R)
  have dom (x) : orb 59980 (oF t) R x=0 ∨ ‖x-R‖<rho t ∧ orb 59980 (oF t) R x^2 ≤ mix 9 (d2 t) (b2 t) ‖x-R‖ := by
    rcases st_cases 20 59980 ‖x-R‖ with ⟨i,hi,a,b,e⟩|⟨_,e⟩
    swap; left; /-> left✝ : ‖x - R‖ < gr 20 0 ∨ gr 20 59980 ≤ ‖x - R‖;  e : ∀ (c : ℕ → ℝ), st 20 59980 c ‖x - R‖ = 0  ⊢ orb 59980 (oF t) R x = 0 -/ simp only [orb,sv,e,zero_div,zero_mul]
    --> i : ℕ;  hi : i < 59980;  a : gr 20 i ≤ ‖x - R‖;  b : ‖x - R‖ < gr 20 (i + 1)
    --> e : ∀ (c : ℕ → ℝ), st 20 59980 c ‖x - R‖ = c i
    rcases hf t ht i hi with z|⟨c,d⟩
    --> z : oF t i = 0
    · left; /-> ⊢ orb 59980 (oF t) R x = 0 -/ simp only [orb,sv,e,z,zero_div,zero_mul]
    --> c : gr 20 (i + 1) ≤ rho t
    --> d : |oF t i| / gr 20 i ^ 2 * √(1 / (4 * π)) ≤ ∑ k ∈ range 3, gd t k * rexp (-gb t k * gr 20 i ^ 2) - ∑ k ∈ range 3, |gd t k| * (rexp (-gb t k * gr 20 i ^ 2) - rexp (-gb t k * gr 20 (i + 1) ^ 2))
    refine .inr ⟨b.trans_le c,?_⟩
    --> ⊢ orb 59980 (oF t) R x ^ 2 ≤ mix 9 (d2 t) (b2 t) ‖x - R‖
    rw [sq',←sq_abs]; apply pow_le_pow_left₀ (abs_nonneg _)
    --> ⊢ |orb 59980 (oF t) R x| ≤ mix 3 (gd t) (gb t) ‖x - R‖
    have m := (abs_le.1 (mix_bd (gd t) hb (gr0 _ _) a b.le)).2
    --> m : mix 3 (gd t) (gb t) (gr 20 i) - mix 3 (gd t) (gb t) ‖x - R‖ ≤ ∑ k ∈ range 3, |gd t k| * (rexp (-gb t k * gr 20 i ^ 2) - rexp (-gb t k * gr 20 (i + 1) ^ 2))
    refine le_trans ?_ (d.trans (by unfold mix at m ⊢; /-> m : ∑ k ∈ range 3, gd t k * rexp (-gb t k * gr 20 i ^ 2) - ∑ k ∈ range 3, gd t k * rexp (-gb t k * ‖x - R‖ ^ 2) ≤ …  ⊢ ∑ k ∈ range 3, gd t k * rexp (-gb t k * gr 20 i ^ 2) - ∑ k ∈ range 3, |gd t k| * (rexp (-gb t k * gr 20 i ^ 2) - rexp (-gb t k * gr 20 (i + 1) ^ 2)) ≤ ∑ k ∈ range 3, gd t k * rexp (-gb t k * ‖x - R‖ ^ 2) -/ linarith))
    --> ⊢ |orb 59980 (oF t) R x| ≤ |oF t i| / gr 20 i ^ 2 * √(1 / (4 * π))
    rw [orb,sv,e,abs_mul,abs_div,abs_sq,abs_of_nonneg (sqrt_nonneg _)]
    --> ⊢ |oF t i| / ‖x - R‖ ^ 2 * √(1 / (4 * π)) ≤ |oF t i| / gr 20 i ^ 2 * √(1 / (4 * π))
    have := grp i
    --> this : 0 < gr 20 i
    gcongr
  generalize orb 59980 (oF t) R = f at *
  --> f : Space → ℝ;  rf : Rapid f
  --> dom : ∀ (x : Space), f x = 0 ∨ ‖x - R‖ < rho t ∧ f x ^ 2 ≤ mix 9 (d2 t) (b2 t) ‖x - R‖
  --> ⊢ (∫ (y : Config 2), f (y 0) * f (y 1) * u y) ^ 2 ≤ …
  have k2 : Slow fun y : Config 2 => B ‖y 0-y 1‖ := .of_bounded (by unfold B; fun_prop) _ fun _ => st_bd _ _ _ _
  have D : ∫ y : Config 2, mix 9 (d2 t) (b2 t) ‖y 0-R‖*mix 9 (d2 t) (b2 t) ‖y 1-R‖*B ‖y 0-y 1‖ ≤ 1 := by
    rw [conv hb2 R (K:=fun x => B ‖x‖) (by simpa only [sub_zero] using st_slow 0 (pn t) (fun i => 1/wk i) 0) k2,←sum_range_div_mod]
    --> ⊢ ∑ p ∈ range (9 * 9), d2 t (p / 9) * d2 t (p % 9) * √(π / (b2 t (p / 9) + b2 t (p % 9))) ^ 3 * ∫ (x : Space), B ‖x - R‖ * rexp (-(b2 t (p / 9) * b2 t (p % 9) / (b2 t (p / 9) + b2 t (p % 9))) * ‖x - R‖ ^ 2) ≤ 1
    trans ∫ x : Space, B ‖x-R‖*mix 81 (d4 t) (b4 t) ‖x-R‖
    --> ⊢ … ≤ ∫ (x : Space), B ‖x - R‖ * mix 81 (d4 t) (b4 t) ‖x - R‖
    · simp only [mix,mul_sum,mul_left_comm (B _)]
      --> ⊢ … ≤ ∫ (x : Space), ∑ x_1 ∈ range 81, d4 t x_1 * (B ‖x - R‖ * rexp (-b4 t x_1 * ‖x - R‖ ^ 2))
      rw [integral_finsetSum]
      --> ⊢ … ≤ ∑ i ∈ range 81, ∫ (a : Space), d4 t i * (B ‖a - R‖ * rexp (-b4 t i * ‖a - R‖ ^ 2))
      · simp only [integral_const_mul]; /-> ⊢ … ≤ ∑ x ∈ range 81, d4 t x * ∫ (a : Space), B ‖a - R‖ * rexp (-b4 t x * ‖a - R‖ ^ 2) -/ exact le_rfl
      --> ⊢ ∀ i ∈ range 81, Integrable (fun x => d4 t i * (B ‖x - R‖ * rexp (-b4 t i * ‖x - R‖ ^ 2))) volume
      · intro k hk; have := hb4 k (mem_range.1 hk)
        --> k : ℕ;  hk : k ∈ range 81;  this : 0 < b4 t k
        --> ⊢ Integrable (fun x => d4 t k * (B ‖x - R‖ * rexp (-b4 t k * ‖x - R‖ ^ 2))) volume
        exact (Rapid.slow_mul (by fun_prop (disch := positivity)) (st_slow _ _ _ R)).integrable.const_mul _
    --> ⊢ ∫ (x : Space), B ‖x - R‖ * mix 81 (d4 t) (b4 t) ‖x - R‖ ≤ 1
    refine (le_abs_self _).trans (abs_integral_le_integral_abs.trans (le_trans (rad_le 0 (pn t) _ R (fun r => |B r*mix 81 (d4 t) (b4 t) r|) (fun _ => abs_nonneg _) fun r => ?_) (hD t ht)))
    --> r : ℝ
    --> ⊢ r ^ 2 * |B r * mix 81 (d4 t) (b4 t) r| ≤ st 0 (pn t) (fun i => gr 0 (i + 1) ^ 2 * (1 / wk i * (|∑ k ∈ range 81, d4 t k * rexp (-b4 t k * gr 0 i ^ 2)| + ∑ k ∈ range 81, |d4 t k| * (rexp (-b4 t k * gr 0 i ^ 2) - rexp (-b4 t k * gr 0 (i + 1) ^ 2))))) r
    rw [abs_mul,abs_of_nonneg (B0 r)]
    --> ⊢ r ^ 2 * (B r * |mix 81 (d4 t) (b4 t) r|) ≤ …
    rcases st_cases 0 (pn t) r with ⟨i,hi,a,b,e⟩|⟨_,e⟩
    --> i : ℕ;  hi : i < pn t;  a : gr 0 i ≤ r;  b : r < gr 0 (i + 1)
    --> e : ∀ (c : ℕ → ℝ), st 0 (pn t) c r = c i
    · simp only [B,e]
      --> ⊢ r ^ 2 * (1 / wk i * |mix 81 (d4 t) (b4 t) r|) ≤ …
      have := hw t ht i hi
      --> this : 0 < wk i
      have := (gr0 _ _).trans a
      --> this : 0 ≤ r
      gcongr
      --> ⊢ |mix 81 (d4 t) (b4 t) r| ≤ … + …
      have m := mix_bd (d4 t) hb4 (gr0 _ _) a b.le
      --> m : |mix 81 (d4 t) (b4 t) (gr 0 i) - mix 81 (d4 t) (b4 t) r| ≤ ∑ k ∈ range 81, |d4 t k| * (rexp (-b4 t k * gr 0 i ^ 2) - rexp (-b4 t k * gr 0 (i + 1) ^ 2))
      rw [abs_sub_comm] at m
      --> m : |mix 81 (d4 t) (b4 t) r - mix 81 (d4 t) (b4 t) (gr 0 i)| ≤ …
      exact sub_le_iff_le_add'.1 ((abs_sub_abs_le_abs_sub _ _).trans m)
    --> left✝ : r < gr 0 0 ∨ gr 0 (pn t) ≤ r;  e : ∀ (c : ℕ → ℝ), st 0 (pn t) c r = 0
    · simp only [B,e,zero_mul,mul_zero,le_refl]
  have I1 := ((rf.pair rf).mul_slow hu.rapid.slow).integrable
  --> I1 : Integrable (fun x => f (x 0) * f (x 1) * u x) volume
  have I2 := (((mix_rapid (d2 t) hb2 R).pair (mix_rapid (d2 t) hb2 R)).mul_slow k2).integrable
  --> I2 : Integrable (fun x => mix 9 (d2 t) (b2 t) ‖x 0 - R‖ * mix 9 (d2 t) (b2 t) ‖x 1 - R‖ * B ‖x 0 - x 1‖) volume
  have I3 := ((ww_wt (0 : Fin 2) 1).mul_rapid (hu.pow 2).rapid).integrable.indicator (both_m t R)
  --> I3 : Integrable ((both t R).indicator fun x => ww ‖x 0 - x 1‖ * u x ^ 2) volume
  generalize ez : (∫ y, f (y 0)*f (y 1)*u y) = z
  --> z : ℝ;  ez : ∫ (y : Config 2), f (y 0) * f (y 1) * u y = z
  --> ⊢ z ^ 2 ≤ ∫ (y : Config 2), (both t R).indicator (fun y => ww ‖y 0 - y 1‖ * u y ^ 2) y
  have key := integral_mono_ae (I1.const_mul (2*z)) ((I2.const_mul (z^2)).add I3) (by
    --> ⊢ (fun x => 2 * z * (f (x 0) * f (x 1) * u x)) ≤ᵐ[volume] (fun x => z ^ 2 * (mix 9 (d2 t) (b2 t) ‖x 0 - R‖ * mix 9 (d2 t) (b2 t) ‖x 1 - R‖ * B ‖x 0 - x 1‖)) + (both t R).indicator fun x => ww ‖x 0 - x 1‖ * u x ^ 2
    filter_upwards [ae_distinct (N:=2)] with y hy
    --> y : Config 2;  hy : ∀ (i j : Fin 2), i ≠ j → y i ≠ y j
    --> ⊢ 2 * z * (f (y 0) * f (y 1) * u y) ≤ (… + …) y
    have ne := hy 0 1 (by decide)
    --> ne : y 0 ≠ y 1
    have w0 := ww_nn ne
    --> w0 : 0 ≤ ww ‖y 0 - y 1‖
    have b0 := B0 ‖y 0-y 1‖
    --> b0 : 0 ≤ B ‖y 0 - y 1‖
    have i0 : 0≤(both t R).indicator (fun y => ww ‖y 0-y 1‖*u y^2) y := Set.indicator_apply_nonneg fun _ => by positivity
    simp only [Pi.add_apply]
    --> ⊢ 2 * z * (f (y 0) * f (y 1) * u y) ≤ z ^ 2 * (mix 9 (d2 t) (b2 t) ‖y 0 - R‖ * mix 9 (d2 t) (b2 t) ‖y 1 - R‖ * B ‖y 0 - y 1‖) + (both t R).indicator (fun x => ww ‖x 0 - x 1‖ * u x ^ 2) y
    rcases dom (y 0) with e|⟨a,a'⟩
    --> e : f (y 0) = 0
    · simp only [e,zero_mul,mul_zero,sq']; /-> ⊢ 0 ≤ z ^ 2 * (mix 3 (gd t) (gb t) ‖y 0 - R‖ ^ 2 * mix 3 (gd t) (gb t) ‖y 1 - R‖ ^ 2 * B ‖y 0 - y 1‖) + … -/ positivity
    --> a : ‖y 0 - R‖ < rho t;  a' : f (y 0) ^ 2 ≤ mix 9 (d2 t) (b2 t) ‖y 0 - R‖
    rcases dom (y 1) with e|⟨b,b'⟩
    --> e : f (y 1) = 0
    · simp only [e,zero_mul,mul_zero,sq']; positivity
    --> b : ‖y 1 - R‖ < rho t;  b' : f (y 1) ^ 2 ≤ mix 9 (d2 t) (b2 t) ‖y 1 - R‖
    rw [Set.indicator_of_mem (show y∈both t R from ⟨a,b⟩)]
    --> ⊢ 2 * z * (f (y 0) * f (y 1) * u y) ≤ … + ww ‖y 0 - y 1‖ * u y ^ 2
    have m := mul_le_mul_of_nonneg_left (mul_le_mul a' b' (sq_nonneg _) ((sq_nonneg _).trans a')) (mul_nonneg (sq_nonneg z) b0)
    --> m : z ^ 2 * B ‖y 0 - y 1‖ * (f (y 0) ^ 2 * f (y 1) ^ 2) ≤ z ^ 2 * B ‖y 0 - y 1‖ * (mix 9 (d2 t) (b2 t) ‖y 0 - R‖ * mix 9 (d2 t) (b2 t) ‖y 1 - R‖)
    have rp := norm_sub_pos_iff.2 ne
    --> rp : 0 < ‖y 0 - y 1‖
    rcases st_cases 0 (pn t) ‖y 0-y 1‖ with ⟨i,hi,c,d,e⟩|⟨c|c,-⟩
    --> i : ℕ;  hi : i < pn t;  c : gr 0 i ≤ ‖y 0 - y 1‖;  d : ‖y 0 - y 1‖ < gr 0 (i + 1)
    --> e : ∀ (c : ℕ → ℝ), st 0 (pn t) c ‖y 0 - y 1‖ = c i
    · have p := hw t ht i hi
      --> p : 0 < wk i
      have l : wk i≤ww ‖y 0-y 1‖ := by
        rw [wk,sc_eq] at p ⊢
        --> p : 0 < (1 - softCoulomb (mu * gr 0 (i + 1)) 1) / gr 0 (i + 1)
        --> ⊢ (1 - softCoulomb (mu * gr 0 (i + 1)) 1) / gr 0 (i + 1) ≤ ww ‖y 0 - y 1‖
        rw [ww,sc_one _ rp,←sub_div]
        --> ⊢ (1 - softCoulomb (mu * gr 0 (i + 1)) 1) / gr 0 (i + 1) ≤ (1 - softCoulomb (mu * ‖y 0 - y 1‖) 1) / ‖y 0 - y 1‖
        refine (div_le_div_of_nonneg_left ((div_pos_iff_of_pos_right (rp.trans d)).1 p).le rp d.le).trans ?_
        --> ⊢ (1 - softCoulomb (mu * gr 0 (i + 1)) 1) / ‖y 0 - y 1‖ ≤ (1 - softCoulomb (mu * ‖y 0 - y 1‖) 1) / ‖y 0 - y 1‖
        gcongr
        --> ⊢ softCoulomb (mu * ‖y 0 - y 1‖) 1 ≤ softCoulomb (mu * gr 0 (i + 1)) 1
        exact softCoulomb_mono 1 (by gcongr)
      simp only [B,e] at m ⊢
      --> m : z ^ 2 * (1 / wk i) * (f (y 0) ^ 2 * f (y 1) ^ 2) ≤ z ^ 2 * (1 / wk i) * …
      --> ⊢ 2 * z * (f (y 0) * f (y 1) * u y) ≤ z ^ 2 * (… * (1 / wk i)) + ww ‖y 0 - y 1‖ * u y ^ 2
      have am (A U : ℝ) : 2*A*U≤A^2*(1/wk i)+wk i*U^2 := by
        field_simp; /-> ⊢ 2 * A * U * wk i ≤ A ^ 2 + U ^ 2 * wk i ^ 2 -/ nlinarith only [sq_nonneg (A-wk i*U)]
      linear_combination m+am (z*f (y 0)*f (y 1)) (u y)+u y^2*l
    --> c : ‖y 0 - y 1‖ < gr 0 0
    · rw [show gr 0 0=0 by simp [gr]] at c; /-> c : ‖y 0 - y 1‖ < 0 -/ linarith only [c,rp]
    --> c : gr 0 (pn t) ≤ ‖y 0 - y 1‖
    · have := norm_sub_le (y 0-R) (y 1-R)
      --> this : ‖y 0 - R - (y 1 - R)‖ ≤ ‖y 0 - R‖ + ‖y 1 - R‖
      rw [sub_sub_sub_cancel_right] at this
      --> this : ‖y 0 - y 1‖ ≤ ‖y 0 - R‖ + ‖y 1 - R‖
      linarith only [this,a,b,c,hn t ht])
  --> key : ∫ (x : Config 2), 2 * z * (f (x 0) * f (x 1) * u x) ≤ ∫ (x : Config 2), ((fun x => z ^ 2 * (mix 9 (d2 t) (b2 t) ‖x 0 - R‖ * mix 9 (d2 t) (b2 t) ‖x 1 - R‖ * B ‖x 0 - x 1‖)) + (both t R).indicator fun x => ww ‖x 0 - x 1‖ * u x ^ 2) x
  simp only [Pi.add_apply] at key
  --> key : … ≤ ∫ (x : Config 2), … + (both t R).indicator (fun x => ww ‖x 0 - x 1‖ * u x ^ 2) x
  rw [integral_add (I2.const_mul _) I3,integral_const_mul,integral_const_mul,ez] at key
  --> key : 2 * z * z ≤ (z ^ 2 * ∫ (a : Config 2), mix 9 (d2 t) (b2 t) ‖a 0 - R‖ * mix 9 (d2 t) (b2 t) ‖a 1 - R‖ * B ‖a 0 - a 1‖) + ∫ (a : Config 2), (both t R).indicator (fun x => ww ‖x 0 - x 1‖ * u x ^ 2) a
  linear_combination key+z^2*D
lemma pair2 (H : Pr.Facts) {t : Fin 5 → ℕ} (ht : ∀ a, t a<3) (R : Fin 5 → Space) (sep : ∀ a b, a≠b → rho (t a)+rho (t b)≤‖R a-R b‖) {u : Config 2 → ℝ} (hu : Test u) :
    ∑ a, (∫ y, orb 59980 (oF (t a)) (R a) (y 0)*orb 59980 (oF (t a)) (R a) (y 1)*u y)^2 ≤ ∫ y, ww ‖y 0-y 1‖*u y^2 := by
  have I := ((ww_wt (0 : Fin 2) 1).mul_rapid (hu.pow 2).rapid).integrable
  --> I : Integrable (fun x => ww ‖x 0 - x 1‖ * u x ^ 2) volume
  refine (sum_le_sum fun a _ => pair1 H (ht a) _ hu).trans ?_
  --> ⊢ ∑ i, ∫ (y : Config 2), (both (t i) (R i)).indicator (fun y => ww ‖y 0 - y 1‖ * u y ^ 2) y ≤ …
  rw [←integral_finsetSum _ fun a _ => I.indicator (both_m _ _)]
  --> ⊢ ∫ (a : Config 2), ∑ i, (both (t i) (R i)).indicator (fun x => ww ‖x 0 - x 1‖ * u x ^ 2) a ≤ …
  apply integral_mono_ae (integrable_finsetSum _ fun a _ => I.indicator (both_m _ _)) I
  --> ⊢ (fun a => …) ≤ᵐ[volume] fun x => ww ‖x 0 - x 1‖ * u x ^ 2
  filter_upwards [ae_distinct (N:=2)] with y hy
  --> y : Config 2;  hy : ∀ (i j : Fin 2), i ≠ j → y i ≠ y j
  --> ⊢ ∑ i, (both (t i) (R i)).indicator (fun x => ww ‖x 0 - x 1‖ * u x ^ 2) y ≤ ww ‖y 0 - y 1‖ * u y ^ 2
  by_cases h : ∃ a, y∈both (t a) (R a)
  --> h : ∃ a, y ∈ both (t a) (R a)
  · obtain ⟨a,h⟩ := h
    --> a : Fin 5;  h : y ∈ both (t a) (R a)
    rw [Fintype.sum_eq_single a,Set.indicator_of_mem h]
    --> ⊢ ∀ (x : Fin 5), x ≠ a → (both (t x) (R x)).indicator (fun x => ww ‖x 0 - x 1‖ * u x ^ 2) y = 0
    refine fun b hb => Set.indicator_of_notMem (s:=both _ _) (fun k => ?_) _
    --> b : Fin 5;  hb : b ≠ a;  k : y ∈ both (t b) (R b)  ⊢ False
    have h1 : ‖y 0-R a‖<rho (t a) := h.1
    have h2 : ‖y 0-R b‖<rho (t b) := k.1
    have := norm_sub_le (y 0-R a) (y 0-R b)
    --> this : ‖y 0 - R a - (y 0 - R b)‖ ≤ ‖y 0 - R a‖ + ‖y 0 - R b‖
    rw [sub_sub_sub_cancel_left] at this
    --> this : ‖R b - R a‖ ≤ ‖y 0 - R a‖ + ‖y 0 - R b‖
    linarith [sep b a hb]
  --> h : ¬∃ a, y ∈ both (t a) (R a)
  · rw [sum_eq_zero fun a _ => Set.indicator_of_notMem (not_exists.1 h a) _]
    --> ⊢ 0 ≤ ww ‖y 0 - y 1‖ * u y ^ 2
    exact mul_nonneg (ww_nn (hy 0 1 (by decide))) (sq_nonneg _)
open Fock in
lemma holes {ψ : Config 11 → ℝ} (hP : Pauli 6 ψ) (hψ : Rapid ψ) (n : ∫ x, ψ x^2=1) {f} (hf : Rapid f) {S : ℝ} (hS : ∫ x : Space, f x^2≤S) :
    S*(spinRdm₁ 6 ψ 0 f f+spinRdm₁ 6 ψ 1 f f)-S^2 ≤ spinRdm₂ 6 ψ 1 0 f f f f := by
  have c (s v) : inner ℝ (create s f v) (create s f v)=(∫ x, f x^2)*inner ℝ v v-inner ℝ (destroy s f v) (destroy s f v) := by
    rw [inner_create,destroy_create _ _ _ hf hf,inner_sub_right,real_inner_smul_right,real_inner_comm (create _ _ _) v,inner_create]
    --> ⊢ (if s = s then ∫ (y : Space), f y * f y else 0) * inner ℝ v v - … = (∫ (x : Space), f x ^ 2) * inner ℝ v v - inner ℝ ((destroy s f) v) ((destroy s f) v)
    simp only [if_true,sq]
  have q := real_inner_self_nonneg (x:=create 1 f (create 0 f (embed 6 ψ)))
  --> q : 0 ≤ inner ℝ ((create 1 f) ((create 0 f) (embed 6 ψ))) ((create 1 f) ((create 0 f) (embed 6 ψ)))
  rw [c,destroy_create _ _ _ hf hf,if_neg (by decide),zero_smul,zero_sub,inner_neg_neg,c,c,inner_destroy₂ _ _ hP hψ hf hf hf hf,inner_destroy₁ _ hP hψ hf hf,inner_destroy₁ _ hP hψ hf hf,inner_embed hP hψ hψ] at q
  --> q : 0 ≤ (∫ (x : Space), f x ^ 2) * (((∫ (x : Space), f x ^ 2) * ∫ (x : Config 11), ψ x * ψ x) - spinRdm₁ 6 ψ 0 f f) - ((∫ (x : Space), f x ^ 2) * spinRdm₁ 6 ψ 1 f f - spinRdm₂ 6 ψ 1 0 f f f f)
  simp only [←sq,n] at q
  --> q : 0 ≤ (∫ (x : Space), f x ^ 2) * ((∫ (x : Space), f x ^ 2) * 1 - spinRdm₁ 6 ψ 0 f f) - …
  have a := add_le_add (spinRdm₁_le 0 hP hψ hf) (spinRdm₁_le 1 hP hψ hf)
  --> a : spinRdm₁ 6 ψ 0 f f + spinRdm₁ 6 ψ 1 f f ≤ ((∫ (y : Space), f y ^ 2) * ∫ (x : Config 11), ψ x ^ 2) + (∫ (y : Space), f y ^ 2) * ∫ (x : Config 11), ψ x ^ 2
  rw [n] at a
  --> a : spinRdm₁ 6 ψ 0 f f + spinRdm₁ 6 ψ 1 f f ≤ (∫ (y : Space), f y ^ 2) * 1 + (∫ (y : Space), f y ^ 2) * 1
  nlinarith [mul_le_mul_of_nonneg_left a (sub_nonneg.2 hS),sq_nonneg (S-∫ x, f x^2)]
lemma pairN {ψ : Config 11 → ℝ} (hP : Pauli 6 ψ) (hψ : Test ψ) {f : Fin 5 → Space → ℝ} (hf : ∀ a, Rapid (f a))
    (h : ∀ u : Config 2 → ℝ, Test u → ∑ a, (∫ y, f a (y 0)*f a (y 1)*u y)^2 ≤ ∫ y, ww ‖y 0-y 1‖*u y^2) :
    ∑ a, spinRdm₂ 6 ψ 1 0 (f a) (f a) (f a) (f a) ≤ ∑ i, ∑ j ∈ Iio i, ∫ x, ww ‖x i-x j‖*ψ x^2 := by
  have a := lift_pairs (I:=univ) (M:=fun a b => if a=b then 1 else 0) (f:=f) (g:=f) 1 0 hP hψ (ww_wt 0 1) (fun a _ => ⟨hf a,hf a⟩) (fun u hu _ => by simpa [sq] using h u hu)
  --> a : ∑ a, ∑ b, (if a = b then 1 else 0) * spinRdm₂ 6 ψ 1 0 (f a) (f a) (f b) (f b) ≤ ∑ i with spin 6 i = 1, ∑ j with spin 6 j = 0 ∧ j ≠ i, ∫ (x : Config 11), ww ‖![x i, x j] 0 - ![x i, x j] 1‖ * ψ x ^ 2
  simp only [ite_mul,one_mul,zero_mul,sum_ite_eq,mem_univ,if_true,Matrix.cons_val_zero,Matrix.cons_val_one] at a
  --> a : ∑ x, spinRdm₂ 6 ψ 1 0 (f x) (f x) (f x) (f x) ≤ ∑ i with spin 6 i = 1, ∑ j with spin 6 j = 0 ∧ j ≠ i, ∫ (x : Config 11), ww ‖x i - x j‖ * ψ x ^ 2
  have p (i j : Fin 11) (h : j∈Iio i) : 0≤∫ x, ww ‖x i-x j‖*ψ x^2 := integral_nonneg_of_ae (by
    --> i j : Fin 11;  h : j ∈ Iio i  ⊢ 0 ≤ᵐ[volume] fun x => ww ‖x i - x j‖ * ψ x ^ 2
    filter_upwards [ae_distinct (N:=11)] with y hy
    --> y : Config 11;  hy : ∀ (i j : Fin 11), i ≠ j → y i ≠ y j  ⊢ 0 y ≤ ww ‖y i - y j‖ * ψ y ^ 2
    exact mul_nonneg (ww_nn (hy _ _ (mem_Iio.1 h).ne')) (sq_nonneg _))
  refine a.trans (le_trans (sum_le_sum fun i hi => sum_le_sum_of_subset_of_nonneg ?_ fun j hj _ => p i j hj) (sum_le_sum_of_subset_of_nonneg (subset_univ _) fun i _ _ => sum_nonneg (p i)))
  --> i : Fin 11;  hi : i ∈ {i | spin 6 i = 1}  ⊢ {j | spin 6 j = 0 ∧ j ≠ i} ⊆ Iio i
  revert i; /-> ⊢ ∀ i ∈ {i | spin 6 i = 1}, {j | spin 6 j = 0 ∧ j ≠ i} ⊆ Iio i -/ decide
end My
end
end

-- Module Up
def Up.Facts : Prop :=
  (∀ «p» : ℕ, «p» < (Numerics.«uM») → ((0 : ℝ) < (Numerics.«ua» «p»))) ∧
  (∀ «s» : ℕ, «s» < (2 : ℕ) → (∀ «i» : ℕ, «i» < (6 : ℕ) → ((0 : ℝ) < (Numerics.«uW» «s» «i» «i»)))) ∧
  (((((∑ «a» ∈ Finset.range (5 : ℕ), (∑ «b» ∈ Finset.range «a», (((Numerics.«nZ» «a») * … (the rest restates the numerics in Lean)
section
noncomputable section
namespace My
open QM Numerics Finset
def ub (p : ℕ) := gto (ua p) !₂[uA p 0,uA p 1,uA p 2] 0
def site (a : ℕ) : Space := !₂[nX a 0,nX a 1,nX a 2]
lemma sites_eq (a : Fin 5) : sites a = site a := by
  unfold site
  --> ⊢ sites a = !₂[nX (↑a) 0, nX (↑a) 1, nX (↑a) 2]
  fin_cases a <;> refine congrArg (WithLp.toLp 2) (Matrix.vec3_eq ?_ ?_ ?_) <;> norm_num [nX,nI]
lemma hc0 (p X) : hermiteCoulomb 0 p ![0,0,0] X = boys 0 (p*‖X‖^2) := by
  have e (x) : qm_gauss_coefficient 0 0 x=1 := by rw [qm_gauss_coefficient]; simp
  simp [hermiteCoulomb_eq_sum,e,EuclideanSpace.norm_sq_eq,Fin.sum_univ_three]
lemma upper (h : Up.Facts) : energyAt sites < -30.506499 := by
  obtain ⟨ha,hw,he,-⟩ := h
  --> ha : ∀ p < uM, 0 < ua p;  hw : ∀ s < 2, ∀ i < 6, 0 < uW s i i
  --> he : ∑ a ∈ range 5, ∑ b ∈ range a, nZ a * nZ b / √(∑ k ∈ range 3, (nX a k - nX b k) ^ 2) + ∑ p ∈ range uM, ∑ q ∈ range uM, (uD 0 p q + uD 1 p q) * uH p q + (∑ p ∈ range uM, ∑ q ∈ range uM, ∑ r ∈ range uM, ∑ s ∈ range uM, ((uD 0 p q + uD 1 p q) * (uD 0 r s + uD 1 r s) - uD 0 p s * uD 0 q r - uD 1 p s * uD 1 q r) * uG p q r s) / 2 < -30.506499
  try simp only [mem_range] at ha hw
  have hb : ∀ p < uM, Trial (ub p) := fun p hp => by
    --> p : ℕ;  hp : p < uM  ⊢ Trial (ub p)
    have := ha p hp
    --> this : 0 < ua p
    unfold ub; /-> ⊢ Trial (gto (ua p) !₂[uA p 0, uA p 1, uA p 2] 0) -/ fun_prop (disch := assumption)
  have ho (s) (hs : s<2) (n) (hn : n≤6) : Orbitals n (combine uM ub (uU s)) := by
    refine orbitals_of_gramSchmidt hb uS (uC s) (uW s) ?_ (fun j _ i _ => by rw [uW]) (fun i p => by rw [uU]) (fun i hi => hw s hs i (by omega))
    --> ⊢ ∀ p < uM, ∀ q < uM, ∫ (y : Space), ub p y * ub q y = uS p q
    intro p hp q hq
    --> p : ℕ;  hp : p < uM;  q : ℕ;  hq : q < uM
    rw [ub,ub,gto_overlap (add_pos (ha p hp) (ha q hq))]
    --> ⊢ ∏ k, qm_overlap (ua p) (!₂[uA p 0, uA p 1, uA p 2].ofLp k) (0 k) (ua q) (!₂[uA q 0, uA q 1, uA q 2].ofLp k) (0 k) = uS p q
    simp [uS,Fin.prod_univ_three,prod_range_succ]
  have e : energyAt sites = (molecule 11 6 (nucleiOf 5 nZ nX)).groundEnergy := by
    rw [funext sites_eq]; /-> ⊢ (energyAt fun x => site ↑x) = (molecule 11 6 (nucleiOf 5 nZ nX)).groundEnergy -/ rfl
  have o1 := ho 0 (by omega) 6 le_rfl
  --> o1 : Orbitals 6 (combine uM ub (uU 0))
  have o2 := ho 1 (by omega) 5 (by omega)
  --> o2 : Orbitals 5 (combine uM ub (uU 1))
  obtain ⟨t,p,n⟩ := occupy_spec (N:=11) o1 o2 rfl
  --> t : Trial (occupy 11 6 (combine uM ub (uU 0)) (combine uM ub (uU 1)))
  --> p : Pauli 6 (occupy 11 6 (combine uM ub (uU 0)) (combine uM ub (uU 1)))
  --> n : ∫ (x : Config 11), occupy 11 6 (combine uM ub (uU 0)) (combine uM ub (uU 1)) x ^ 2 = 1
  rw [e]
  --> ⊢ (molecule 11 6 (nucleiOf 5 nZ nX)).groundEnergy < -30.506499
  apply (regular_molecule _ _ _).groundEnergy_lt ((smoothable_pauli 6).admits t p)
  --> ⊢ (molecule 11 6 (nucleiOf 5 nZ nX)).energy (occupy 11 6 (combine uM ub (uU 0)) (combine uM ub (uU 1))) < -30.506499 * ∫ (x : Config 11), occupy 11 6 (combine uM ub (uU 0)) (combine uM ub (uU 1)) x ^ 2
  rw [n,mul_one,←form_self,(elements_molecule 11 6 _).density hb (P:=uD 0) (Q:=uD 1) o1 o2 rfl (fun _ _ => rfl) (fun _ _ => rfl),nuclearRepulsion_nucleiOf]
  refine lt_of_eq_of_lt ?_ he
  refine congrArg₂ _ (congrArg₂ _ rfl ?_) (congrArg (·/(2:ℝ)) ?_)
  --> ⊢ ∑ p ∈ range uM, ∑ q ∈ range uM, (uD 0 p q + uD 1 p q) * form₁ (fun y => -(List.map (fun n => n.1 / ‖y - n.2‖) (nucleiOf 5 nZ nX)).sum) (ub p) (ub q) = ∑ p ∈ range uM, ∑ q ∈ range uM, (uD 0 p q + uD 1 p q) * uH p q
  all_goals refine sum_congr rfl fun p hp => sum_congr rfl fun q hq => ?_
  --> p : ℕ;  hp : p ∈ range uM;  q : ℕ;  hq : q ∈ range uM  ⊢ … = (uD 0 p q + uD 1 p q) * uH p q
  all_goals rw [mem_range] at hp hq; have pq := add_pos (ha p hp) (ha q hq)
  --> hp : p < uM;  hq : q < uM;  pq : 0 < ua p + ua q
  · congr 1
    --> ⊢ form₁ (fun y => -(List.map (fun n => n.1 / ‖y - n.2‖) (nucleiOf 5 nZ nX)).sum) (ub p) (ub q) = uH p q
    have t1 := hb p hp
    --> t1 : Trial (ub p)
    have t2 := hb q hq
    --> t2 : Trial (ub q)
    have hv (a) : ∫ x, 1/‖x-site a‖*(ub p x*ub q x) = uV p q a := by
      rw [ub,ub,gto_coulomb pq,uV]; congr 1
      --> ⊢ (hermiteSum (ua p) !₂[uA p 0, uA p 1, uA p 2] 0 (ua q) !₂[uA q 0, uA q 1, uA q 2] 0 fun t => hermiteCoulomb 0 (ua p + ua q) t (productCentre (ua p) !₂[uA p 0, uA p 1, uA p 2] (ua q) !₂[uA q 0, uA q 1, uA q 2] - site a)) = uE p q * boys 0 ((ua p + ua q) * ∑ k ∈ range 3, (uP p q k - nX a k) ^ 2)
      simp [hermiteSum,hc0,uE,uP,site,productCentre,EuclideanSpace.norm_sq_eq,Fin.sum_univ_three,sum_range_succ,prod_range_succ,mul_assoc]
    have ht (k : Fin 3) : ∫ x, pd (unit k) (ub p) x*pd (unit k) (ub q) x = uT p q k := by
      rw [ub,ub,gto_slopes pq]
      --> ⊢ (∏ j, if j = k then qm_slopes (ua p) (!₂[uA p 0, uA p 1, uA p 2].ofLp j) (0 j) (ua q) (!₂[uA q 0, uA q 1, uA q 2].ofLp j) (0 j) else qm_overlap (ua p) (!₂[uA p 0, uA p 1, uA p 2].ofLp j) (0 j) (ua q) (!₂[uA q 0, uA q 1, uA q 2].ofLp j) (0 j)) = uT p q ↑k
      fin_cases k <;> simp [uT,Fin.prod_univ_three,prod_range_succ]
    have ev : (fun y : Space => -((nucleiOf 5 nZ nX).map fun n => n.1/‖y-n.2‖).sum) = fun y => -∑ a ∈ range 5, nZ a*(1/‖y-site a‖) := by
      simp only [sum_nucleiOf,site,mul_one_div]
    rw [ev,form₁_eq (by fun_prop) t1 t2]
    --> ⊢ ∑ k, (∫ (x : Space), pd (unit k) (ub p) x * pd (unit k) (ub q) x) / 2 + ∫ (x : Space), (-∑ a ∈ range 5, nZ a * (1 / ‖x - site a‖)) * (ub p x * ub q x) = uH p q
    simp only [neg_mul,sum_mul,integral_neg,mul_assoc]
    --> ⊢ … + -∫ (a : Space), ∑ x ∈ range 5, nZ x * (1 / ‖a - site x‖ * (ub p a * ub q a)) = uH p q
    rw [integral_finsetSum (range 5) (by intros; /-> a✝ : i✝ ∈ range 5  ⊢ Integrable (fun a => nZ i✝ * (1 / ‖a - site i✝‖ * (ub p a * ub q a))) volume -/ fun_prop)]
    --> ⊢ … + -∑ i ∈ range 5, ∫ (a : Space), nZ i * (1 / ‖a - site i‖ * (ub p a * ub q a)) = uH p q
    simp only [integral_const_mul,hv,ht,uH,sum_range,sum_div]; /-> ⊢ ∑ x, uT p q ↑x / 2 + -∑ i, nZ ↑i * uV p q ↑i = ∑ i, uT p q ↑i / 2 - ∑ i, nZ ↑i * uV p q ↑i -/ ring
  --> hp : p < uM;  hq : q < uM;  pq : 0 < ua p + ua q
  --> ⊢ ∑ r ∈ range uM, ∑ s ∈ range uM, ((uD 0 p q + uD 1 p q) * (uD 0 r s + uD 1 r s) - uD 0 p s * uD 0 q r - uD 1 p s * uD 1 q r) * ∫ (y : Space) (z : Space), (ub p * ub q) y * (ub r * ub s) z / ‖y - z‖ = ∑ r ∈ range uM, ∑ s ∈ range uM, ((uD 0 p q + uD 1 p q) * (uD 0 r s + uD 1 r s) - uD 0 p s * uD 0 q r - uD 1 p s * uD 1 q r) * uG p q r s
  · refine sum_congr rfl fun r hr => sum_congr rfl fun s hs => ?_
    --> r : ℕ;  hr : r ∈ range uM;  s : ℕ;  hs : s ∈ range uM
    --> ⊢ ((uD 0 p q + uD 1 p q) * (uD 0 r s + uD 1 r s) - uD 0 p s * uD 0 q r - uD 1 p s * uD 1 q r) * ∫ (y : Space) (z : Space), (ub p * ub q) y * (ub r * ub s) z / ‖y - z‖ = ((uD 0 p q + uD 1 p q) * (uD 0 r s + uD 1 r s) - uD 0 p s * uD 0 q r - uD 1 p s * uD 1 q r) * uG p q r s
    rw [mem_range] at hr hs
    --> hr : r < uM;  hs : s < uM
    congr 1
    --> ⊢ ∫ (y : Space) (z : Space), (ub p * ub q) y * (ub r * ub s) z / ‖y - z‖ = uG p q r s
    simp only [Pi.mul_apply,ub,uG]
    rw [gto_repulsion pq (add_pos (ha r hr) (ha s hs))]; congr 1
    simp [hermiteSum,hc0,uE,uP,productCentre,EuclideanSpace.norm_sq_eq,Fin.sum_univ_three,sum_range_succ,prod_range_succ,mul_assoc]
end My
end
end

-- Module Lo
def Lo.Facts : Prop :=
  (∀ «t» : ℕ, «t» < (3 : ℕ) → (∀ «l» : ℕ, «l» < (2 : ℕ) → (∀ «i» : ℕ, «i» < (59980 : ℕ) → (∀ «e» : ℕ, «e» < (2 : ℕ) → ((0 : ℝ) < (Numerics.«ric» (((Numerics.«cT» «t» «i») * ((Numerics.«gr» (20 : ℕ) «i») ^ (2 : ℕ))) / (2 : ℝ)) ((Numerics.«cV» «t» «i») + (((((Nat.cast «l» : ℝ)) … (the rest restates the numerics in Lean)
section
noncomputable section
namespace My
open QM Numerics Finset Real
def blk (r : ℝ) := min ⌊√r*1000⌋₊ 3000
lemma le_blk {r : ℝ} (h : 0≤r) (j : ℕ) : j≤blk r ↔ ((j:ℝ)/1000)^2≤r ∧ j≤3000 := by
  rw [blk,le_min_iff,Nat.le_floor_iff (by positivity),←div_le_iff₀ (by norm_num),le_sqrt (by positivity) h]
lemma blk_le {r : ℝ} (h : 0≤r) {j : ℕ} (k : r<(((j:ℝ)+1)/1000)^2) : blk r≤j := by
  by_contra c
  --> c : ¬blk r ≤ j  ⊢ False
  have := ((le_blk h (j+1)).1 (by omega)).1
  --> this : (↑(j + 1) / 1000) ^ 2 ≤ r
  push_cast at this; /-> this : ((↑j + 1) / 1000) ^ 2 ≤ r -/ linarith
lemma blk_far {r : ℝ} (h : 9≤r) : blk r=3000 := le_antisymm (min_le_right _ _) ((le_blk (by linarith) _).2 ⟨by norm_num; exact h,le_rfl⟩)
def scr (t : ℕ) (r : ℝ) := ∑ k ∈ range 7, cq t k*sc (cm k) r
def vv (t : ℕ) (r : ℝ) := scr t r-nZ (2*t)/r
lemma vv_wt (t) (R : Space) : Weight fun x => vv t ‖x-R‖ := by
  unfold vv scr; rw [sc_eq]
  --> ⊢ Weight fun x => ∑ k ∈ range 7, cq t k * softCoulomb (cm k) ‖x - R‖ - nZ (2 * t) / ‖x - R‖
  exact .sub (.sum _ fun _ _ => (slow_softCoulomb _ (by fun_prop)).weight.const_mul _) (by fun_prop)
lemma ty3 (a : Fin 5) : ty a<3 := by unfold ty; omega
lemma pot (H : Lo.Facts) {t} (ht : t<3) {r : ℝ} (hr : 0<r) : sv 59980 (cV t) r ≤ vv t r+mm t (blk r)+0.000005*(1/r^2) := by
  obtain ⟨h1,h2,h3⟩ := H.2.2.1 t (by simpa using ht)
  --> h1 : -1000 ≤ ∑ k ∈ range 7, min (cq t k * sc (cm k) 0) (cq t k * sc (cm k) (gr 20 0)) + mm t 0
  --> h2 : 0 ≤ mm t 3000
  --> h3 : nZ (2 * t) ≤ ∑ k ∈ range 7, min (cq t k * sc (cm k * 9) 1) (cq t k) + 9 * mm t 3000
  have c0 (k) : 0≤cm k := by unfold cm; /-> ⊢ 0 ≤ 1 / √(1 / (2 * mu ^ 2) + cv k) -/ positivity
  rw [sv,div_le_iff₀ (by positivity),show (vv t r+mm t (blk r)+0.000005*(1/r^2))*r^2=r^2*(scr t r+mm t (blk r))-nZ (2*t)*r+0.000005 by unfold vv; field_simp; /-> ⊢ r * (scr t r * r - nZ (2 * t) + r * mm t (blk r)) + 5e-6 = r * (r * (scr t r + mm t (blk r)) - nZ (2 * t)) + 5e-6 -/ ring]
  --> ⊢ st 20 59980 (cV t) r ≤ r ^ 2 * (scr t r + mm t (blk r)) - nZ (2 * t) * r + 5e-6
  have z : 0≤nZ (2*t) ∧ nZ (2*t)≤4 := by unfold nZ; /-> ⊢ (0 ≤ if 2 * t = 0 then 4 else if 2 * t < 3 then 3 else 1) ∧ (if 2 * t = 0 then 4 else if 2 * t < 3 then 3 else 1) ≤ 4 -/ split_ifs <;> norm_num
  rcases st_cases 20 59980 r with ⟨i,hi,a,b,e⟩|⟨a|a,e⟩ <;> rw [e]
  --> i : ℕ;  hi : i < 59980;  a : gr 20 i ≤ r;  b : r < gr 20 (i + 1)
  --> e : ∀ (c : ℕ → ℝ), st 20 59980 c r = c i
  --> ⊢ cV t i ≤ r ^ 2 * (scr t r + mm t (blk r)) - nZ (2 * t) * r + 5e-6
  · have g (j : ℕ) : gr 20 (20*j)=(((j:ℝ)+1)/1000)^2 := by unfold gr; push_cast; /-> ⊢ ((20 * ↑j + 20) / 20000) ^ 2 = ((↑j + 1) / 1000) ^ 2 -/ ring
    have k : blk r=i/20+1 := le_antisymm (blk_le hr.le (by rw [←g]; exact b.trans_le ((grm _).monotone (by omega)))) ((le_blk hr.le _).2 ⟨by rw [Nat.cast_succ,←g]; exact ((grm _).monotone (by omega)).trans a,by omega⟩)
    have u : cU t i≤ scr t r+mm t (blk r) := by
      rw [k]; /-> ⊢ cU t i ≤ scr t r + mm t (i / 20 + 1) -/ exact add_le_add (sum_le_sum fun k _ => sc_min _ (c0 k) (gr0 _ _) a b.le) le_rfl
    refine add_le_add (sub_le_sub (le_trans ?_ (mul_le_mul_of_nonneg_left u (sq_nonneg r))) (mul_le_mul_of_nonneg_left b.le z.1)) le_rfl
    --> ⊢ min (gr 20 i ^ 2 * cU t i) (gr 20 (i + 1) ^ 2 * cU t i) ≤ r ^ 2 * cU t i
    have := grp i
    --> this : 0 < gr 20 i
    rcases le_total 0 (cU t i) with p|p
    --> p : 0 ≤ cU t i
    · exact min_le_of_left_le (by gcongr)
    --> p : cU t i ≤ 0
    · exact min_le_of_right_le (mul_le_mul_of_nonpos_right (by gcongr) p)
  --> e : ∀ (c : ℕ → ℝ), st 20 59980 c r = 0;  a : r < gr 20 0
  --> ⊢ 0 ≤ r ^ 2 * (scr t r + mm t (blk r)) - nZ (2 * t) * r + 5e-6
  · have u : -1000≤ scr t r+mm t 0 := h1.trans (add_le_add (sum_le_sum fun k _ => sc_min _ (c0 k) le_rfl hr.le a.le) le_rfl)
    norm_num [gr] at a
    --> a : r < 1 / 1000000
    rw [Nat.le_zero.1 (blk_le (j:=0) hr.le (by norm_num; /-> ⊢ r < 1 / 1000000 -/ exact a))]
    --> ⊢ 0 ≤ r ^ 2 * (scr t r + mm t 0) - nZ (2 * t) * r + 5e-6
    nlinarith only [mul_le_mul_of_nonneg_left u (sq_nonneg r),mul_le_mul_of_nonneg_left z.2 hr.le,a,hr]
  --> e : ∀ (c : ℕ → ℝ), st 20 59980 c r = 0;  a : gr 20 59980 ≤ r
  --> ⊢ 0 ≤ r ^ 2 * (scr t r + mm t (blk r)) - nZ (2 * t) * r + 5e-6
  · norm_num [gr] at a
    --> a : 9 ≤ r
    rw [blk_far a]
    --> ⊢ 0 ≤ r ^ 2 * (scr t r + mm t 3000) - nZ (2 * t) * r + 5e-6
    have u : nZ (2*t)≤ scr t r*r+r*mm t 3000 := by
      refine h3.trans (add_le_add ?_ (by gcongr))
      --> ⊢ ∑ k ∈ range 7, min (cq t k * sc (cm k * 9) 1) (cq t k) ≤ scr t r * r
      rw [scr,sum_mul,sc_eq]
      --> ⊢ ∑ k ∈ range 7, min (cq t k * softCoulomb (cm k * 9) 1) (cq t k) ≤ ∑ i ∈ range 7, cq t i * softCoulomb (cm i) r * r
      refine sum_le_sum fun k _ => ?_
      --> k : ℕ;  x✝ : k ∈ range 7
      --> ⊢ min (cq t k * softCoulomb (cm k * 9) 1) (cq t k) ≤ cq t k * softCoulomb (cm k) r * r
      rw [sc_one _ hr,mul_assoc,div_mul_cancel₀ _ hr.ne']
      --> ⊢ min (cq t k * softCoulomb (cm k * 9) 1) (cq t k) ≤ cq t k * softCoulomb (cm k * r) 1
      rcases le_total 0 (cq t k) with p|p
      --> p : 0 ≤ cq t k
      · exact min_le_of_left_le (mul_le_mul_of_nonneg_left (softCoulomb_mono 1 (mul_le_mul_of_nonneg_left a (c0 k))) p)
      --> p : cq t k ≤ 0
      · exact min_le_of_right_le (by simpa using mul_le_mul_of_nonpos_left (softCoulomb_le (cm k*r) one_pos) p)
    linear_combination r*u
lemma cover (H : Lo.Facts) {R : Fin 5 → Space} (hR : ∀ a, ‖R a-site a‖≤0.15) (x : Space) :
    ∑ a : Fin 5, bT (ty a) (blk ‖x-R a‖)≤9998000 ∧ ∑ a : Fin 5, bM (ty a) (blk ‖x-R a‖)≤ mx := by
  obtain ⟨-,-,-,h1,h2,h3,h4,-,-,-,-,-,h5,-⟩ := H
  --> h1 : ∀ k < 520000, (jl k = 0 ∨ (↑(jl k) / 1000) ^ 2 + 0.1674 ≤ √(↑k / 500)) ∧ (jh k = 3000 ∨ √((↑k + 1) / 500) + 0.1674 < ((↑(jh k) + 1) / 1000) ^ 2) ∧ ∀ t < 3, ∀ j < jh k + 1 - jl k, bT t (jl k + j) ≤ eT t k ∧ bM t (jl k + j) ≤ eM t k
  --> h2 : ∀ a < 5, ∀ k < 3, ∀ i < 1400, dq a k i < 345000000
  --> h3 : ∀ i < 1400, ∀ j < 1400, ∀ k < 1400, ∑ a ∈ range 5, eT (ty a) ((dq a 0 i + dq a 1 j + dq a 2 k) / 2000) ≤ 9998000 ∧ ∑ a ∈ range 5, eM (ty a) ((dq a 0 i + dq a 1 j + dq a 2 k) / 2000) ≤ mx
  --> h4 : ∑ a ∈ range 5, bT (ty a) 3000 ≤ 9998000 ∧ ∑ a ∈ range 5, bM (ty a) 3000 ≤ mx
  --> h5 : ∀ k < 520000, jl k ≤ 3000
  try simp only [mem_range] at h1 h2 h3 h5
  have sk (a) (k : Fin 3) : site a k=(nI a k:ℝ)/1000-14 := by fin_cases k <;> rfl
  by_cases c : ∀ k, |x k|<14
  --> c : ∀ (k : Fin 3), |x.ofLp k| < 14
  · have ex (k) : ∃ i : ℕ, i<1400 ∧ (x k-((20*i+10)/1000-14))^2≤0.0001 := by
      obtain ⟨a,b⟩ := abs_lt.1 (c k)
      --> a : -14 < x.ofLp k;  b : x.ofLp k < 14
      have p : 0≤(x k+14)*50 := by linarith
      refine ⟨_,(Nat.floor_lt p).2 (by push_cast; linarith),?_⟩
      --> ⊢ (x.ofLp k - ((20 * ↑⌊(x.ofLp k + 14) * 50⌋₊ + 10) / 1000 - 14)) ^ 2 ≤ 1e-4
      nlinarith only [Nat.floor_le p,Nat.lt_floor_add_one ((x k+14)*50)]
    choose i hi hx using ex
    --> i : Fin 3 → ℕ;  hi : ∀ (k : Fin 3), i k < 1400
    --> hx : ∀ (k : Fin 3), (x.ofLp k - ((20 * ↑(i k) + 10) / 1000 - 14)) ^ 2 ≤ 1e-4
    let y : Space := .toLp 2 fun k => (20*(i k:ℝ)+10)/1000-14
    have xy : ‖x-y‖≤0.0174 := by
      apply le_of_sq_le_sq _ (by norm_num)
      --> ⊢ ‖x - y‖ ^ 2 ≤ 174e-4 ^ 2
      simp only [EuclideanSpace.norm_sq_eq,Fin.sum_univ_three,PiLp.sub_apply,y,norm_eq_abs,sq_abs]
      --> ⊢ (x.ofLp 0 - ((20 * ↑(i 0) + 10) / 1000 - 14)) ^ 2 + (x.ofLp 1 - ((20 * ↑(i 1) + 10) / 1000 - 14)) ^ 2 + (x.ofLp 2 - ((20 * ↑(i 2) + 10) / 1000 - 14)) ^ 2 ≤ 174e-4 ^ 2
      linarith only [hx 0,hx 1,hx 2]
    let D (a : ℕ) := dq a 0 (i 0)+dq a 1 (i 1)+dq a 2 (i 2)
    have dc (a k i) : (dq a k i:ℝ)=(20*i+10-nI a k)^2 := by
      unfold dq
      --> ⊢ ↑((20 * i + 10 - nI a k + (nI a k - (20 * i + 10))) ^ 2) = (20 * ↑i + 10 - ↑(nI a k)) ^ 2
      rcases le_total (20*i+10) (nI a k) with h|h <;> rw [Nat.sub_eq_zero_of_le h] <;> push_cast [Nat.cast_sub h] <;> ring
    have key (a : Fin 5) : bT (ty a) (blk ‖x-R a‖)≤eT (ty a) (D a/2000) ∧ bM (ty a) (blk ‖x-R a‖)≤eM (ty a) (D a/2000) := by
      have e : ‖y-site a‖^2=(D a:ℝ)/1000000 := by
        simp only [EuclideanSpace.norm_sq_eq,Fin.sum_univ_three,PiLp.sub_apply,y,norm_eq_abs,sq_abs,sk,D,Nat.cast_add,dc,Fin.val_zero,Fin.val_one,Fin.val_two]; /-> ⊢ ((20 * ↑(i 0) + 10) / 1000 - 14 - (↑(nI (↑a) 0) / 1000 - 14)) ^ 2 + ((20 * ↑(i 1) + 10) / 1000 - 14 - (↑(nI (↑a) 1) / 1000 - 14)) ^ 2 + ((20 * ↑(i 2) + 10) / 1000 - 14 - (↑(nI (↑a) 2) / 1000 - 14)) ^ 2 = ((20 * ↑(i 0) + 10 - ↑(nI (↑a) 0)) ^ 2 + (20 * ↑(i 1) + 10 - ↑(nI (↑a) 1)) ^ 2 + (20 * ↑(i 2) + 10 - ↑(nI (↑a) 2)) ^ 2) / 1000000 -/ ring
      have lt : D a/2000<520000 := by
        have := h2 a a.2 0 (by omega) _ (hi 0)
        --> this : dq (↑a) 0 (i 0) < 345000000
        have := h2 a a.2 1 (by omega) _ (hi 1)
        --> this : dq (↑a) 1 (i 1) < 345000000
        have := h2 a a.2 2 (by omega) _ (hi 2)
        --> this : dq (↑a) 2 (i 2) < 345000000
        unfold D; /-> ⊢ (dq (↑a) 0 (i 0) + dq (↑a) 1 (i 1) + dq (↑a) 2 (i 2)) / 2000 < 520000 -/ omega
      generalize hk : D a/2000=k at *
      --> k : ℕ;  hk : D ↑a / 2000 = k;  lt : k < 520000
      --> ⊢ bT (ty ↑a) (blk ‖x - R a‖) ≤ eT (ty ↑a) k ∧ bM (ty ↑a) (blk ‖x - R a‖) ≤ eM (ty ↑a) k
      have k1 : (2000*k:ℝ)≤D a := by exact_mod_cast (hk ▸ Nat.mul_div_le (D a) 2000 : 2000*k ≤ D a)
      have k2 : (D a:ℝ)≤2000*(k+1) := by exact_mod_cast (hk ▸ (Nat.lt_mul_div_succ (D a) (by norm_num : 0<2000)).le : D a ≤ 2000*(k+1))
      have s1 : √((k:ℝ)/500)≤‖y-site a‖ := sqrt_le_iff.2 ⟨norm_nonneg _,by linarith only [e,k1]⟩
      have s2 : ‖y-site a‖≤√(((k:ℝ)+1)/500) := le_sqrt_of_sq_le (by linarith only [e,k2])
      have tr := abs_norm_sub_norm_le (x-R a) (y-site a)
      --> tr : |‖x - R a‖ - ‖y - site ↑a‖| ≤ ‖x - R a - (y - site ↑a)‖
      rw [sub_sub_sub_comm] at tr
      --> tr : |‖x - R a‖ - ‖y - site ↑a‖| ≤ ‖x - y - (R a - site ↑a)‖
      obtain ⟨t1,t2⟩ := abs_le.1 (tr.trans ((norm_sub_le _ _).trans (add_le_add xy (hR a))))
      --> t1 : -(174e-4 + 0.15) ≤ ‖x - R a‖ - ‖y - site ↑a‖;  t2 : ‖x - R a‖ - ‖y - site ↑a‖ ≤ 174e-4 + 0.15
      obtain ⟨l,u,m⟩ := h1 k lt
      --> l : jl k = 0 ∨ (↑(jl k) / 1000) ^ 2 + 0.1674 ≤ √(↑k / 500)
      --> u : jh k = 3000 ∨ √((↑k + 1) / 500) + 0.1674 < ((↑(jh k) + 1) / 1000) ^ 2
      --> m : ∀ t < 3, ∀ j < jh k + 1 - jl k, bT t (jl k + j) ≤ eT t k ∧ bM t (jl k + j) ≤ eM t k
      have l' : jl k≤blk ‖x-R a‖ := l.elim (by omega) fun l => (le_blk (norm_nonneg _) _).2 ⟨by linarith only [l,s1,t1],h5 k lt⟩
      have u' : blk ‖x-R a‖≤jh k := u.elim (fun u => u ▸ min_le_right _ _) fun u => blk_le (norm_nonneg _) (by linarith only [u,s2,t2])
      have := m _ (ty3 a) (blk ‖x-R a‖-jl k) (by omega)
      --> this : bT (ty ↑a) (jl k + (blk ‖x - R a‖ - jl k)) ≤ eT (ty ↑a) k ∧ bM (ty ↑a) (jl k + (blk ‖x - R a‖ - jl k)) ≤ eM (ty ↑a) k
      rwa [Nat.add_sub_cancel' l'] at this
    have := h3 _ (hi 0) _ (hi 1) _ (hi 2)
    --> this : ∑ a ∈ range 5, eT (ty a) ((dq a 0 (i 0) + dq a 1 (i 1) + dq a 2 (i 2)) / 2000) ≤ 9998000 ∧ ∑ a ∈ range 5, eM (ty a) ((dq a 0 (i 0) + dq a 1 (i 1) + dq a 2 (i 2)) / 2000) ≤ mx
    simp only [sum_range] at this
    --> this : ∑ i_1, eT (ty ↑i_1) ((dq (↑i_1) 0 (i 0) + dq (↑i_1) 1 (i 1) + dq (↑i_1) 2 (i 2)) / 2000) ≤ 9998000 ∧ ∑ i_1, eM (ty ↑i_1) ((dq (↑i_1) 0 (i 0) + dq (↑i_1) 1 (i 1) + dq (↑i_1) 2 (i 2)) / 2000) ≤ mx
    exact ⟨(sum_le_sum fun a _ => (key a).1).trans this.1,(sum_le_sum fun a _ => (key a).2).trans this.2⟩
  --> c : ¬∀ (k : Fin 3), |x.ofLp k| < 14
  · push Not at c
    --> c : ∃ k, 14 ≤ |x.ofLp k|
    obtain ⟨k,c⟩ := c
    --> k : Fin 3;  c : 14 ≤ |x.ofLp k|
    have e (a) : blk ‖x-R a‖=3000 := by
      apply blk_far
      --> ⊢ 9 ≤ ‖x - R a‖
      have s : |site a k|≤4.5 := by rw [sk,nI]; /-> ⊢ |↑(if ↑k = 0 then 14000 else if ↑k = 1 then if ↑a = 0 then 14000 else if ↑a = 1 then 18444 else if ↑a = 2 then 9556 else if ↑a = 3 then 11637 else 16363 else if ↑a = 0 then 14542 else if ↑a < 3 then 13101 else 15612) / 1000 - 14| ≤ 4.5 -/ split_ifs <;> norm_num [abs_le]
      have p : |x k-site a k|≤‖x-site a‖ := PiLp.norm_apply_le (x-site a) k
      linarith only [s,p,c,hR a,abs_sub_abs_le_abs_sub (x k) (site a k),norm_sub_le_norm_sub_add_norm_sub x (R a) (site a)]
    simpa only [e,sum_range] using h4
lemma one (H : Lo.Facts) {R : Fin 5 → Space} (hR : ∀ a, ‖R a-site a‖≤0.15) {u : Space → ℝ} (hu : Test u) :
    0≤(∫ x, gradSq u x)/2+((mx:ℝ)/10000000-50)*(∫ x, u x^2)+∑ a : Fin 5, ((∫ x, vv (ty a) ‖x-R a‖*u x^2)+(os (ty a)^2*(∫ x, orb 59980 (oF (ty a)) (R a) x*u x)^2+(∫ x, orb 59980 (oP (ty a)) (R a) x*u x)^2)) := by
  have h1 := H.1
  have h2 := H.2.1
  --> h2 : ∀ t < 3, ∀ l < 2, rc t l 0 0 ≤ 0 ∧ rc t l 0 59980 = 0 ∧ rc t l 1 59980 = 0 ∧ rc t l 2 59980 = ↑l - 1
  try simp only [mem_range] at h1 h2
  have T0 (t i) (_ : i<59980) : 0≤cT t i := by unfold cT; /-> ⊢ 0 ≤ ↑(bT t (i / 20 + 1)) / 10000000 -/ positivity
  have rd (t ht l hl) (v) (hv : Test v) := radial hv (n:=59980) (T:=cT t) (V:=cV t) (G:=fun i => if l=0 then Real.cos (oz t)*(os t*oF t i)+Real.sin (oz t)*oP t i else 0) (p:=rc t l 0) (q:=rc t l 1) (s:=rc t l 2) l (T0 t) (h1 t ht l hl) (h2 t ht l hl).1 (h2 t ht l hl).2.1 (h2 t ht l hl).2.2.1
  --> rd : ∀ t < 3, ∀ l < 2, ∀ (v : ℝ → ℝ), Test v → rc t l 2 59980 * (∫ (r : ℝ) in Set.Ioi 0, st 20 59980 (fun i => if l = 0 then cos (oz t) * (os t * oF t i) + sin (oz t) * oP t i else 0) r * v r) ^ 2 ≤ radialEnergy (st 20 59980 (cT t)) (sv 59980 (cV t)) l v
  have A (t ht R) := atom (V:=cV t) (F:=fun i => os t*oF t i) (P:=oP t) (oz t) (T0 t)
    (fun v hv => by simpa [(h2 t ht 0 (by omega)).2.2.2] using rd t ht 0 (by omega) v hv)
    (fun v hv => by simpa [(h2 t ht 1 (by omega)).2.2.2] using rd t ht 1 (by omega) v hv) R hu
  --> A : ∀ t < 3, ∀ (R : Space), 0 ≤ (∫ (x : Space), st 20 59980 (cT t) ‖x - R‖ * (gradSq u x / 2) + sv 59980 (cV t) ‖x - R‖ * u x ^ 2) + ((∫ (x : Space), orb 59980 (fun i => os t * oF t i) R x * u x) ^ 2 + (∫ (x : Space), orb 59980 (oP t) R x * u x) ^ 2)
  have e (n) (s : ℝ) (F : ℕ → ℝ) (R x) : orb n (fun i => s*F i) R x*u x=s*(orb n F R x*u x) := by
    rcases st_cases 20 n ‖x-R‖ with ⟨i,_,_,_,e⟩|⟨_,e⟩ <;> simp only [orb,sv,e] <;> ring
  simp only [e,integral_const_mul,mul_pow] at A
  --> A : ∀ t < 3, ∀ (R : Space), 0 ≤ … + (os t ^ 2 * (∫ (a : Space), orb 59980 (oF t) R a * u a) ^ 2 + …)
  have B := sum_nonneg (s:=univ) fun a _ => A _ (ty3 a) (R a)
  --> B : 0 ≤ ∑ i, ((∫ (x : Space), st 20 59980 (cT (ty ↑i)) ‖x - R i‖ * (gradSq u x / 2) + sv 59980 (cV (ty ↑i)) ‖x - R i‖ * u x ^ 2) + (os (ty ↑i) ^ 2 * (∫ (a : Space), orb 59980 (oF (ty ↑i)) (R i) a * u a) ^ 2 + (∫ (x : Space), orb 59980 (oP (ty ↑i)) (R i) x * u x) ^ 2))
  have I (a : Fin 5) : Integrable fun x => st 20 59980 (cT (ty a)) ‖x-R a‖*(gradSq u x/2)+sv 59980 (cV (ty a)) ‖x-R a‖*u x^2 :=
    ((((Rapid.gradSq hu.trial).div_const 2).slow_mul (st_slow _ _ _ _)).add ((sv_rapid _ _ _).mul_slow (hu.pow 2).rapid.slow)).integrable
  have I1 (a : Fin 5) := ((vv_wt (ty a) (R a)).mul_rapid (hu.pow 2).rapid).integrable
  --> I1 : ∀ (a : Fin 5), Integrable (fun x => vv (ty ↑a) ‖x - R a‖ * u x ^ 2) volume
  have I2 (a) : Integrable fun x => 0.000005*(1/‖x-R a‖^2*u x^2) := by fun_prop
  have I3 : Integrable fun x => 0.4999*gradSq u x := by fun_prop
  have I4 : Integrable fun x => ((mx:ℝ)/10000000-50)*u x^2 := by fun_prop
  have J1 := integrable_finsetSum univ fun a _ => I1 a
  --> J1 : Integrable (fun a => ∑ i, vv (ty ↑i) ‖a - R i‖ * u a ^ 2) volume
  have J2 := integrable_finsetSum univ fun a _ => I2 a
  --> J2 : Integrable (fun a => ∑ i, 5e-6 * (1 / ‖a - R i‖ ^ 2 * u a ^ 2)) volume
  have C := integral_mono_ae (integrable_finsetSum univ fun a _ => I a) ((J1.add J2).add (I3.add I4)) (by
    --> ⊢ (fun a => ∑ i, (st 20 59980 (cT (ty ↑i)) ‖a - R i‖ * (gradSq u a / 2) + sv 59980 (cV (ty ↑i)) ‖a - R i‖ * u a ^ 2)) ≤ᵐ[volume] ((fun a => ∑ i, vv (ty ↑i) ‖a - R i‖ * u a ^ 2) + fun a => ∑ i, 5e-6 * (1 / ‖a - R i‖ ^ 2 * u a ^ 2)) + ((fun x => 0.4999 * gradSq u x) + fun x => (↑mx / 10000000 - 50) * u x ^ 2)
    filter_upwards [ae_all_iff.2 fun a => volume.ae_ne (R a)] with x hx
    --> x : Space;  hx : ∀ (i : Fin 5), x ≠ R i
    --> ⊢ ∑ i, (st 20 59980 (cT (ty ↑i)) ‖x - R i‖ * (gradSq u x / 2) + sv 59980 (cV (ty ↑i)) ‖x - R i‖ * u x ^ 2) ≤ (… + …) x
    obtain ⟨c,d⟩ := cover H hR x
    --> c : ∑ a, bT (ty ↑a) (blk ‖x - R a‖) ≤ 9998000;  d : ∑ a, bM (ty ↑a) (blk ‖x - R a‖) ≤ mx
    replace c := (Nat.cast_le (α:=ℝ)).2 c
    --> c : ↑(∑ a, bT (ty ↑a) (blk ‖x - R a‖)) ≤ ↑9998000
    replace d := (Nat.cast_le (α:=ℝ)).2 d
    --> d : ↑(∑ a, bM (ty ↑a) (blk ‖x - R a‖)) ≤ ↑mx
    have p := sum_le_sum (s:=univ) fun a _ => pot H (ty3 a) (norm_sub_pos_iff.2 (hx a))
    --> p : ∑ i, sv 59980 (cV (ty ↑i)) ‖x - R i‖ ≤ ∑ i, (vv (ty ↑i) ‖x - R i‖ + mm (ty ↑i) (blk ‖x - R i‖) + 5e-6 * (1 / ‖x - R i‖ ^ 2))
    have k (t r) (hr : 0≤r) : st 20 59980 (cT t) r≤(bT t (blk r):ℝ)/10000000 := by
      rcases st_cases 20 59980 r with ⟨i,hi,a,b,e⟩|⟨_,e⟩ <;> rw [e]
      --> i : ℕ;  hi : i < 59980;  a : gr 20 i ≤ r;  b : r < gr 20 (i + 1)
      --> e : ∀ (c : ℕ → ℝ), st 20 59980 c r = c i  ⊢ cT t i ≤ ↑(bT t (blk r)) / 10000000
      · have g (j : ℕ) : gr 20 (20*j)=(((j:ℝ)+1)/1000)^2 := by unfold gr; push_cast; ring
        have k : blk r=i/20+1 := le_antisymm (blk_le hr (by rw [←g]; exact b.trans_le ((grm _).monotone (by omega)))) ((le_blk hr _).2 ⟨by rw [Nat.cast_succ,←g]; exact ((grm _).monotone (by omega)).trans a,by omega⟩)
        rw [k]; /-> ⊢ cT t i ≤ ↑(bT t (i / 20 + 1)) / 10000000 -/ exact le_rfl
      --> left✝ : r < gr 20 0 ∨ gr 20 59980 ≤ r;  e : ∀ (c : ℕ → ℝ), st 20 59980 c r = 0
      --> ⊢ 0 ≤ ↑(bT t (blk r)) / 10000000
      · positivity
    have q := sum_le_sum (s:=univ) fun (a : Fin 5) _ => k (ty a) _ (norm_nonneg (x-R a))
    --> q : ∑ i, st 20 59980 (cT (ty ↑i)) ‖x - R i‖ ≤ ∑ i, ↑(bT (ty ↑i) (blk ‖x - R i‖)) / 10000000
    have g : 0≤gradSq u x := by unfold gradSq; /-> ⊢ 0 ≤ ∑ k, pd (unit k) u x ^ 2 -/ positivity
    simp only [Pi.add_apply,Fin.sum_univ_five,mm,Nat.cast_add,Nat.cast_ofNat] at c d p q ⊢
    --> c : ↑(bT (ty ↑0) (blk ‖x - R 0‖)) + ↑(bT (ty ↑1) (blk ‖x - R 1‖)) + ↑(bT (ty ↑2) (blk ‖x - R 2‖)) + ↑(bT (ty ↑3) (blk ‖x - R 3‖)) + ↑(bT (ty ↑4) (blk ‖x - R 4‖)) ≤ 9998000
    --> d : ↑(bM (ty ↑0) (blk ‖x - R 0‖)) + ↑(bM (ty ↑1) (blk ‖x - R 1‖)) + ↑(bM (ty ↑2) (blk ‖x - R 2‖)) + ↑(bM (ty ↑3) (blk ‖x - R 3‖)) + ↑(bM (ty ↑4) (blk ‖x - R 4‖)) ≤ ↑mx
    --> q : st 20 59980 (cT (ty ↑0)) ‖x - R 0‖ + st 20 59980 (cT (ty ↑1)) ‖x - R 1‖ + st 20 59980 (cT (ty ↑2)) ‖x - R 2‖ + st 20 59980 (cT (ty ↑3)) ‖x - R 3‖ + st 20 59980 (cT (ty ↑4)) ‖x - R 4‖ ≤ ↑(bT (ty ↑0) (blk ‖x - R 0‖)) / 10000000 + ↑(bT (ty ↑1) (blk ‖x - R 1‖)) / 10000000 + ↑(bT (ty ↑2) (blk ‖x - R 2‖)) / 10000000 + ↑(bT (ty ↑3) (blk ‖x - R 3‖)) / 10000000 + ↑(bT (ty ↑4) (blk ‖x - R 4‖)) / 10000000
    --> ⊢ (long)
    linear_combination u x^2*p+u x^2/10000000*d+gradSq u x/2*q+gradSq u x/20000000*c)
  --> C : ∫ (x : Space), ∑ i, (st 20 59980 (cT (ty ↑i)) ‖x - R i‖ * (gradSq u x / 2) + sv 59980 (cV (ty ↑i)) ‖x - R i‖ * u x ^ 2) ≤ ∫ (x : Space), (((fun a => ∑ i, vv (ty ↑i) ‖a - R i‖ * u a ^ 2) + fun a => ∑ i, 5e-6 * (1 / ‖a - R i‖ ^ 2 * u a ^ 2)) + ((fun x => 0.4999 * gradSq u x) + fun x => (↑mx / 10000000 - 50) * u x ^ 2)) x
  rw [integral_add' (J1.add J2) (I3.add I4),integral_add' J1 J2,integral_add' I3 I4,integral_finsetSum _ fun a _ => I a,integral_finsetSum _ fun a _ => I1 a,integral_finsetSum _ fun a _ => I2 a] at C
  --> C : ∑ i, ∫ (a : Space), st 20 59980 (cT (ty ↑i)) ‖a - R i‖ * (gradSq u a / 2) + sv 59980 (cV (ty ↑i)) ‖a - R i‖ * u a ^ 2 ≤ ((∑ i, ∫ (a : Space), vv (ty ↑i) ‖a - R i‖ * u a ^ 2) + ∑ i, ∫ (a : Space), …) + ((∫ (a : Space), 0.4999 * gradSq u a) + ∫ (a : Space), (↑mx / 10000000 - 50) * u a ^ 2)
  have D := sum_le_sum (s:=univ) fun a _ => hardy hu (R a)
  --> D : ∑ i, ∫ (x : Space), 1 / ‖x - R i‖ ^ 2 * u x ^ 2 ≤ ∑ i, 4 * ∫ (x : Space), gradSq u x
  simp only [integral_const_mul,Fin.sum_univ_five] at B C D ⊢
  --> D : ((((∫ (x : Space), 1 / ‖x - R 0‖ ^ 2 * u x ^ 2) + ∫ (x : Space), 1 / ‖x - R 1‖ ^ 2 * u x ^ 2) + ∫ (x : Space), 1 / ‖x - R 2‖ ^ 2 * u x ^ 2) + ∫ (x : Space), 1 / ‖x - R 3‖ ^ 2 * u x ^ 2) + ∫ (x : Space), 1 / ‖x - R 4‖ ^ 2 * u x ^ 2 ≤ ((((4 * ∫ (x : Space), gradSq u x) + 4 * ∫ (x : Space), gradSq u x) + 4 * ∫ (x : Space), gradSq u x) + 4 * ∫ (x : Space), gradSq u x) + 4 * ∫ (x : Space), gradSq u x
  --> ⊢ (long)
  linarith only [B,C,D]
end My
end
end

-- Module Main
theorem Facts.Pr (h : _root_.Facts) : Pr.Facts :=
  ⟨h.1, h.2.1, h.2.2.1, h.2.2.2.1, h.2.2.2.2.1, h.2.2.2.2.2.1, trivial⟩
theorem Facts.Up (h : _root_.Facts) : Up.Facts :=
  ⟨h.2.2.2.2.2.2.1, h.2.2.2.2.2.2.2.1, h.2.2.2.2.2.2.2.2.1, trivial⟩
theorem Facts.Lo (h : _root_.Facts) : Lo.Facts := …  -- left out, as it's much like another proof
section
noncomputable section
namespace My
open QM Numerics Finset Real
def CC (a b : ℕ) (r : ℝ) := ∑ k ∈ range 7, ∑ l ∈ range 7, cq (ty a) k*sc (1/√(cv k+cv l)) r*cq (ty b) l
lemma cc_le (a b) {x y r : ℝ} (h : 0≤x) (p : x≤r) (q : r≤y) : cc a b x y ≤ -CC a b r := by
  simp only [CC,←sum_neg_distrib]
  --> ⊢ cc a b x y ≤ ∑ x ∈ range 7, ∑ x_1 ∈ range 7, -(cq (ty a) x * sc (1 / √(cv x + cv x_1)) r * cq (ty b) x_1)
  exact sum_le_sum fun k _ => sum_le_sum fun l _ => (sc_min _ (by positivity) h p q).trans_eq (by ring)
lemma dist_bd {R : Fin 5 → Space} (hR : ∀ a, ‖R a-site a‖≤0.15) (a b : Fin 5) : |‖R a-R b‖-dd a b|≤0.3 := by
  have e : dd a b=‖site a-site b‖ := by simp [dd,site,EuclideanSpace.norm_eq,sum_range_succ,Fin.sum_univ_three]
  have tr := abs_norm_sub_norm_le (R a-R b) (site a-site b)
  --> tr : |‖R a - R b‖ - ‖site ↑a - site ↑b‖| ≤ ‖R a - R b - (site ↑a - site ↑b)‖
  rw [sub_sub_sub_comm] at tr
  --> tr : |‖R a - R b‖ - ‖site ↑a - site ↑b‖| ≤ ‖R a - site ↑a - (R b - site ↑b)‖
  rw [e]; /-> ⊢ |‖R a - R b‖ - ‖site ↑a - site ↑b‖| ≤ 0.3 -/ linarith [norm_sub_le (R a-site a) (R b-site b),hR a,hR b]
def E0 := (∑ a ∈ range 5, ∑ b ∈ range a, pl a b)+(∑ a ∈ range 5, cc a a 0 0)/2-11*(1/√(2*Real.pi*(1/(2*mu^2))))
def mol (R : Fin 5 → Space) := molecule 11 6 (List.ofFn fun a => ((![4,3,3,1,1] : Fin 5 → ℝ) a,R a))
set_option maxHeartbeats 1000000 in
lemma point (H : Lo.Facts) (hm : 0 < mu) {R : Fin 5 → Space} (hR : ∀ a, ‖R a-site a‖≤0.15) (x : Config 11) :
    E0+(∑ i, ∑ a : Fin 5, vv (ty a) ‖x i-R a‖)+∑ i, ∑ j ∈ Iio i, ww ‖x i-x j‖ ≤ (mol R).potential x := by
  obtain ⟨-,-,-,-,-,-,-,hv,hd,hp,-⟩ := H
  --> hv : ∀ k < 7, 0 < cv k
  --> hd : ∀ a < 5, ∀ b < 5, a = b ∨ 1 < dd a b ∧ rho (ty a) + rho (ty b) + 0.3 ≤ dd a b
  --> hp : ∀ a < 5, ∀ b < a, ∀ i < 12001, pl a b ≤ nZ a * nZ b / dg a b (i + 1) + cc a b (dg a b i) (dg a b (i + 1))
  try simp only [mem_range] at hv hd hp
  have P (a b : Fin 5) (h : b.1<a.1) : pl a b≤nZ a*nZ b/‖R b-R a‖-(CC a b ‖R a-R b‖+CC b a ‖R b-R a‖)/2 := by
    have s (r) : CC b a r=CC a b r := by
      rw [CC,sum_comm]; /-> ⊢ ∑ y ∈ range 7, ∑ x ∈ range 7, cq (ty ↑b) x * sc (1 / √(cv x + cv y)) r * cq (ty ↑a) y = CC (↑a) (↑b) r -/ exact sum_congr rfl fun _ _ => sum_congr rfl fun _ _ => by rw [add_comm]; /-> x✝³ : ℕ;  x✝² : x✝³ ∈ range 7;  x✝¹ : ℕ;  x✝ : x✝¹ ∈ range 7  ⊢ cq (ty ↑b) x✝¹ * sc (1 / √(cv x✝³ + cv x✝¹)) r * cq (ty ↑a) x✝³ = cq (ty ↑a) x✝³ * sc (1 / √(cv x✝³ + cv x✝¹)) r * cq (ty ↑b) x✝¹ -/ ring
    rw [s,norm_sub_rev (R b)]
    --> ⊢ pl ↑a ↑b ≤ nZ ↑a * nZ ↑b / ‖R a - R b‖ - (CC ↑a ↑b ‖R a - R b‖ + CC ↑a ↑b ‖R a - R b‖) / 2
    obtain ⟨l,u⟩ := abs_le.1 (dist_bd hR a b)
    --> l : -0.3 ≤ ‖R a - R b‖ - dd ↑a ↑b;  u : ‖R a - R b‖ - dd ↑a ↑b ≤ 0.3
    generalize ‖R a-R b‖=r at *
    --> r : ℝ;  l : -0.3 ≤ r - dd ↑a ↑b;  u : r - dd ↑a ↑b ≤ 0.3
    --> ⊢ pl ↑a ↑b ≤ nZ ↑a * nZ ↑b / r - (CC (↑a) (↑b) r + CC (↑a) (↑b) r) / 2
    have d := ((hd a a.2 b b.2).resolve_left h.ne').1
    --> d : 1 < dd ↑a ↑b
    have p : 0≤(r-dd a b+0.3)*20000 := by linarith
    have f1 := Nat.floor_le p
    --> f1 : ↑⌊(r - dd ↑a ↑b + 0.3) * 20000⌋₊ ≤ (r - dd ↑a ↑b + 0.3) * 20000
    have f2 := Nat.lt_floor_add_one ((r-dd a b+0.3)*20000)
    --> f2 : (r - dd ↑a ↑b + 0.3) * 20000 < ↑⌊(r - dd ↑a ↑b + 0.3) * 20000⌋₊ + 1
    have q := hp a a.2 b h _ ((Nat.floor_lt p).2 (by push_cast; /-> ⊢ (r - dd ↑a ↑b + 0.3) * 20000 < 12001 -/ linarith))
    --> q : pl ↑a ↑b ≤ nZ ↑a * nZ ↑b / dg (↑a) (↑b) (⌊(r - dd ↑a ↑b + 0.3) * 20000⌋₊ + 1) + cc (↑a) (↑b) (dg ↑a ↑b ⌊(r - dd ↑a ↑b + 0.3) * 20000⌋₊) (dg (↑a) (↑b) (⌊(r - dd ↑a ↑b + 0.3) * 20000⌋₊ + 1))
    generalize ⌊(r-dd a b+0.3)*20000⌋₊=i at *
    --> i : ℕ;  f1 : ↑i ≤ (r - dd ↑a ↑b + 0.3) * 20000;  f2 : (r - dd ↑a ↑b + 0.3) * 20000 < ↑i + 1
    --> q : pl ↑a ↑b ≤ nZ ↑a * nZ ↑b / dg (↑a) (↑b) (i + 1) + cc (↑a) (↑b) (dg (↑a) (↑b) i) (dg (↑a) (↑b) (i + 1))
    have g : r≤dg a b (i+1) := by unfold dg; push_cast; /-> ⊢ r ≤ dd ↑a ↑b - 0.3 + (↑i + 1) / 20000 -/ linarith
    have c := cc_le a b (x:=dg a b i) (by unfold dg; linarith) (by unfold dg; linarith) g
    --> c : cc (↑a) (↑b) (dg (↑a) (↑b) i) (dg (↑a) (↑b) (i + 1)) ≤ -CC (↑a) (↑b) r
    have z (a) : 0≤nZ a := by unfold nZ; /-> ⊢ 0 ≤ if a = 0 then 4 else if a < 3 then 3 else 1 -/ split_ifs <;> norm_num
    linarith [div_le_div_of_nonneg_left (mul_nonneg (z a) (z b)) (by linarith : 0<r) g]
  have N : (∑ a ∈ range 5, ∑ b ∈ range a, pl a b)+(∑ a ∈ range 5, cc a a 0 0)/2 ≤ nuclearRepulsion (List.ofFn fun a => ((![4,3,3,1,1] : Fin 5 → ℝ) a,R a))-(∑ a : Fin 5, ∑ b : Fin 5, CC a b ‖R a-R b‖)/2 := by
    have d := sum_le_sum (s:=range 5) fun a _ => cc_le a a le_rfl le_rfl le_rfl
    --> d : ∑ i ∈ range 5, cc i i 0 0 ≤ ∑ i ∈ range 5, -CC i i 0
    have p := sum_le_sum (s:=univ) fun a _ => sum_le_sum (s:=univ.filter fun b : Fin 5 => b.1<(a : Fin 5).1) fun b hb => P a b (mem_filter.1 hb).2
    --> p : ∑ i, ∑ i_1 with ↑i_1 < ↑i, pl ↑i ↑i_1 ≤ ∑ i, ∑ i_1 with ↑i_1 < ↑i, (nZ ↑i * nZ ↑i_1 / ‖R i_1 - R i‖ - (CC ↑i ↑i_1 ‖R i - R i_1‖ + CC ↑i_1 ↑i ‖R i_1 - R i‖) / 2)
    simp only [sum_filter,Fin.sum_univ_five] at p
    simp [nZ] at p
    simp [sum_range_succ,Fin.sum_univ_five,nuclearRepulsion,List.ofFn_succ] at d ⊢
    --> d : CC 2 2 0 + (CC 3 3 0 + (CC 4 4 0 + (cc 0 0 0 0 + cc 1 1 0 0 + cc 2 2 0 0 + cc 3 3 0 0 + cc 4 4 0 0))) + CC 0 0 0 ≤ -CC 1 1 0
    --> ⊢ (long)
    linear_combination p+d/2
  have O := onsager_clouds x (w:=fun _ => 1/(2*mu^2)) (fun _ => by positivity) ((univ : Finset (Fin 5)) ×ˢ range 7) (fun p => cq (ty p.1) p.2) (fun p => R p.1) (v:=fun p => cv p.2) (fun p h => hv _ (mem_range.1 (mem_product.1 h).2))
  --> O : ∑ i, (∑ a ∈ univ ×ˢ range 7, cq (ty ↑a.1) a.2 * softCoulomb (1 / √(1 / (2 * mu ^ 2) + cv a.2)) ‖x i - R a.1‖ - 1 / √(2 * π * (1 / (2 * mu ^ 2)))) - (∑ a ∈ univ ×ˢ range 7, ∑ b ∈ univ ×ˢ range 7, cq (ty ↑a.1) a.2 * softCoulomb (1 / √(cv a.2 + cv b.2)) ‖R a.1 - R b.1‖ * cq (ty ↑b.1) b.2) / 2 ≤ ∑ i, ∑ j < i, softCoulomb (1 / √(1 / (2 * mu ^ 2) + 1 / (2 * mu ^ 2))) ‖x i - x j‖
  have e : 1/√(1/(2*mu^2)+1/(2*mu^2))=mu := by
    rw [show 1/(2*mu^2)+1/(2*mu^2)=(1/mu)^2 by ring,sqrt_sq (by positivity)]; /-> ⊢ 1 / (1 / mu) = mu -/ simp
  have e2 (a : Fin 5) : ∑ k ∈ range 7, ∑ b : Fin 5, ∑ l ∈ range 7, cq (ty a) k*softCoulomb (1/√(cv k+cv l)) ‖R a-R b‖*cq (ty b) l=∑ b : Fin 5, CC a b ‖R a-R b‖ := by
    rw [sum_comm]; /-> ⊢ ∑ y, ∑ x ∈ range 7, ∑ l ∈ range 7, cq (ty ↑a) x * softCoulomb (1 / √(cv x + cv l)) ‖R a - R y‖ * cq (ty ↑y) l = ∑ b, CC ↑a ↑b ‖R a - R b‖ -/ simp only [CC,sc_eq]
  simp only [e,sum_product,e2,sum_sub_distrib,sum_const,card_univ,Fintype.card_fin,nsmul_eq_mul,Nat.cast_ofNat] at O
  --> O : ∑ x_1, ∑ x_2, ∑ x_3 ∈ range 7, cq (ty ↑x_2) x_3 * softCoulomb (1 / √(1 / (2 * mu ^ 2) + cv x_3)) ‖x x_1 - R x_2‖ - 11 * (1 / √(2 * π * (1 / (2 * mu ^ 2)))) - (∑ x, ∑ b, CC ↑x ↑b ‖R x - R b‖) / 2 ≤ ∑ x_1, ∑ x_2 < x_1, softCoulomb mu ‖x x_1 - x x_2‖
  have z (a : Fin 5) : nZ (2*ty a)=(![4,3,3,1,1] : Fin 5 → ℝ) a := by fin_cases a <;> simp [nZ,ty]
  simp only [mol,molecule,coulomb,List.map_ofFn,List.sum_ofFn,Function.comp_def,vv,ww,scr,cm,sc_eq,z,sum_sub_distrib,E0]
  linarith only [O,N]
lemma lower (H : Lo.Facts) (K : Pr.Facts) {R : Fin 5 → Space} (hR : ∀ a, ‖R a-site a‖≤0.15) : -36.898794≤energyAt R := by
  have reg : Regular (mol R) := regular_molecule _ _ _
  refine reg.le_groundEnergy_iff_states.2 fun ψ ⟨s,c,p,n⟩ => ?_
  --> ψ : (Fin 11 → Space) → ℝ;  x✝ : (mol R).IsState ψ;  s : ContDiff ℝ (↑⊤) ψ;  c : HasCompactSupport ψ
  --> p : (mol R).Allowed ψ;  n : ∫ (x : Fin 11 → Space), ψ x ^ 2 = 1  ⊢ -36.898794 ≤ (mol R).energy ψ
  have hP : Pauli 6 ψ := p
  have hψ : Test ψ := ⟨s,c⟩
  have r := hψ.rapid
  --> r : Rapid ψ
  obtain ⟨-,-,-,-,-,-,-,-,hd,-,hs,hE,-⟩ := id H
  --> hd : ∀ a < 5, ∀ b < 5, a = b ∨ 1 < dd a b ∧ rho (ty a) + rho (ty b) + 0.3 ≤ dd a b
  --> hs : ∀ t < 3, ∑ i ∈ range 59980, oF t i ^ 2 / gr 20 i ^ 2 * (gr 20 (i + 1) - gr 20 i) ≤ os t ^ 2
  --> hE : -36.898794 ≤ ∑ a ∈ range 5, ∑ b ∈ range a, pl a b + (∑ a ∈ range 5, cc a a 0 0) / 2 - 11 * (1 / √(2 * π * (1 / (2 * mu ^ 2)))) - 11 * (↑mx / 10000000 - 50) - ∑ a ∈ range 5, (2 * nP (ty a) + os (ty a) ^ 4)
  try simp only [mem_range] at hd hs
  let f (a : Fin 5) := orb 59980 (oF (ty a)) (R a)
  let g (a : Fin 5) := orb 59980 (oP (ty a)) (R a)
  have rf (a) : Rapid (f a) := orb_rapid _ _ _
  have rg (a) : Rapid (g a) := orb_rapid _ _ _
  have A (i : Fin 11) : 0≤(∫ x, gradSqOf i ψ x)/2+((mx:ℝ)/10000000-50)+∑ a : Fin 5, ((∫ x, vv (ty a) ‖x i-R a‖*ψ x^2)+(os (ty a)^2*rdm₁ ψ i (f a) (f a)+rdm₁ ψ i (g a) (g a))) := by
    have L := (((lifts_gradSq hψ i (Weight.const 1)).div_const 2).add (((Slice.one i).lifts_sq r).const_mul ((mx:ℝ)/10000000-50))).add (Slice.Lifts.sum univ fun (a : Fin 5) _ => ((Slice.one i).lifts_mean r (vv_wt (ty a) (R a))).add ((((Slice.one i).lifts_overlaps r (rf a).weight (rf a).weight).const_mul (os (ty a)^2)).add ((Slice.one i).lifts_overlaps r (rg a).weight (rg a).weight)))
    have := Slice.Lifts.le .zero L fun x => by simpa only [one_mul,←sq] using My.one H hR ((Slice.one i).test hψ x)
    --> this : 0 ≤ ((∫ (x : Config 11), 1 * gradSqOf i ψ x) / 2 + (↑mx / 10000000 - 50) * ∫ (x : Config 11), ψ x ^ 2) + ∑ a, ((∫ (x : Config 11), vv (ty ↑a) ‖(Slice.one i).get x - R a‖ * ψ x ^ 2) + (os (ty ↑a) ^ 2 * (Slice.one i).rdm ψ (f a) (f a) + (Slice.one i).rdm ψ (g a) (g a)))
    simpa [n] using this
  have B := pairN hP hψ rf fun u hu => pair2 K ty3 R (fun a b h => by
    --> u : Config 2 → ℝ;  hu : Test u;  a b : Fin 5;  h : a ≠ b  ⊢ rho (ty ↑a) + rho (ty ↑b) ≤ ‖R a - R b‖
    linarith only [((hd a a.2 b b.2).resolve_left (Fin.val_ne_of_ne h)).2,(abs_le.1 (dist_bd hR a b)).1]) hu
  --> B : ∑ a, spinRdm₂ 6 ψ 1 0 (f a) (f a) (f a) (f a) ≤ ∑ i, ∑ j < i, ∫ (x : Config 11), ww ‖x i - x j‖ * ψ x ^ 2
  have C (a : Fin 5) : ∑ i, (os (ty a)^2*rdm₁ ψ i (f a) (f a)+rdm₁ ψ i (g a) (g a)) ≤ spinRdm₂ 6 ψ 1 0 (f a) (f a) (f a) (f a)+(2*nP (ty a)+os (ty a)^4) := by
    have e (f) : ∑ i, rdm₁ ψ i f f=spinRdm₁ 6 ψ 0 f f+spinRdm₁ 6 ψ 1 f f := by
      rw [sum_by_spin 6,sum_range_succ,sum_range_one]; /-> ⊢ ∑ i with spin 6 i = 0, rdm₁ ψ i f f + ∑ i with spin 6 i = 1, rdm₁ ψ i f f = … -/ rfl
    have h := holes hP r n (rf a) ((orb_norm _ _ _).trans (hs _ (ty3 a)))
    --> h : os (ty ↑a) ^ 2 * (spinRdm₁ 6 ψ 0 (f a) (f a) + spinRdm₁ 6 ψ 1 (f a) (f a)) - (os (ty ↑a) ^ 2) ^ 2 ≤ spinRdm₂ 6 ψ 1 0 (f a) (f a) (f a) (f a)
    have k := add_le_add (spinRdm₁_le 0 hP r (rg a)) (spinRdm₁_le 1 hP r (rg a))
    --> k : spinRdm₁ 6 ψ 0 (g a) (g a) + spinRdm₁ 6 ψ 1 (g a) (g a) ≤ ((∫ (y : Space), g a y ^ 2) * ∫ (x : Config 11), ψ x ^ 2) + (∫ (y : Space), g a y ^ 2) * ∫ (x : Config 11), ψ x ^ 2
    have m : ∫ x, g a x^2≤nP (ty a) := orb_norm _ _ _
    rw [n] at k
    --> k : … ≤ (∫ (y : Space), g a y ^ 2) * 1 + (∫ (y : Space), g a y ^ 2) * 1
    rw [sum_add_distrib,←mul_sum,e,e]; /-> ⊢ os (ty ↑a) ^ 2 * (spinRdm₁ 6 ψ 0 (f a) (f a) + spinRdm₁ 6 ψ 1 (f a) (f a)) + (spinRdm₁ 6 ψ 0 (g a) (g a) + spinRdm₁ 6 ψ 1 (g a) (g a)) ≤ … -/ linarith only [h,k,m]
  have A' := sum_nonneg (s:=univ) fun i _ => A i
  --> A' : 0 ≤ ∑ i, ((∫ (x : Config 11), gradSqOf i ψ x) / 2 + (↑mx / 10000000 - 50) + ∑ a, ((∫ (x : Fin 11 → Space), vv (ty ↑a) ‖x i - R a‖ * ψ x ^ 2) + (os (ty ↑a) ^ 2 * rdm₁ ψ i (f a) (f a) + rdm₁ ψ i (g a) (g a))))
  have C' := sum_le_sum (s:=univ) fun a _ => C a
  --> C' : ∑ i, ∑ i_1, (os (ty ↑i) ^ 2 * rdm₁ ψ i_1 (f i) (f i) + rdm₁ ψ i_1 (g i) (g i)) ≤ ∑ i, (spinRdm₂ 6 ψ 1 0 (f i) (f i) (f i) (f i) + (2 * nP (ty ↑i) + os (ty ↑i) ^ 4))
  rw [sum_comm] at C'
  --> C' : ∑ y, ∑ x, (os (ty ↑x) ^ 2 * rdm₁ ψ y (f x) (f x) + rdm₁ ψ y (g x) (g x)) ≤ …
  have r2 := (hψ.pow 2).rapid
  --> r2 : Rapid fun x => ψ x ^ 2
  have I1 (i : Fin 11) (a : Fin 5) : Integrable fun x : Config 11 => vv (ty a) ‖x i-R a‖*ψ x^2 := by
    refine (Weight.mul_rapid ?_ r2).integrable
    --> ⊢ Weight fun x => vv (ty ↑a) ‖x i - R a‖
    unfold vv scr; rw [sc_eq]
    --> ⊢ Weight fun x => ∑ k ∈ range 7, cq (ty ↑a) k * softCoulomb (cm k) ‖x i - R a‖ - nZ (2 * ty ↑a) / ‖x i - R a‖
    exact .sub (.sum _ fun _ _ => (slow_softCoulomb _ (by fun_prop)).weight.const_mul _) (by fun_prop)
  have I2 (i j) := ((ww_wt i j).mul_rapid r2).integrable
  --> I2 : ∀ (i j : Fin 11), Integrable (fun x => ww ‖x i - x j‖ * ψ x ^ 2) volume
  have J1 (i) := integrable_finsetSum univ fun a _ => I1 i a
  --> J1 : ∀ (i : Fin 11), Integrable (fun a => ∑ i_1, vv (ty ↑i_1) ‖a i - R i_1‖ * ψ a ^ 2) volume
  have J2 (i) := integrable_finsetSum (Iio i) fun a _ => I2 i a
  --> J2 : ∀ (i : Fin 11), Integrable (fun a => ∑ i_1 < i, ww ‖a i - a i_1‖ * ψ a ^ 2) volume
  have K1 := integrable_finsetSum univ fun a _ => J1 a
  --> K1 : Integrable (fun a => ∑ i, ∑ i_1, vv (ty ↑i_1) ‖a i - R i_1‖ * ψ a ^ 2) volume
  have K2 := integrable_finsetSum univ fun a _ => J2 a
  --> K2 : Integrable (fun a => ∑ i, ∑ i_1 < i, ww ‖a i - a i_1‖ * ψ a ^ 2) volume
  have K0 := r2.integrable.const_mul E0
  --> K0 : Integrable (fun x => E0 * ψ x ^ 2) volume
  have D := integral_mono ((K0.add K1).add K2) (reg.weight.mul_rapid r2).integrable fun x => by
    --> x : Fin 11 → Space
    --> ⊢ (((fun x => E0 * ψ x ^ 2) + fun a => ∑ i, ∑ i_1, vv (ty ↑i_1) ‖a i - R i_1‖ * ψ a ^ 2) + fun a => ∑ i, ∑ i_1 < i, ww ‖a i - a i_1‖ * ψ a ^ 2) x ≤ (mol R).potential x * ψ x ^ 2
    simpa only [Pi.add_apply,add_mul,sum_mul] using mul_le_mul_of_nonneg_right (point H K.1 hR x) (sq_nonneg (ψ x))
  --> D : ∫ (x : Fin 11 → Space), (((fun x => E0 * ψ x ^ 2) + fun a => ∑ i, ∑ i_1, vv (ty ↑i_1) ‖a i - R i_1‖ * ψ a ^ 2) + fun a => ∑ i, ∑ i_1 < i, ww ‖a i - a i_1‖ * ψ a ^ 2) x ≤ ∫ (x : Fin 11 → Space), (mol R).potential x * ψ x ^ 2
  rw [integral_add' (K0.add K1) K2,integral_add' K0 K1,integral_const_mul,n,integral_finsetSum _ fun i _ => J1 i,integral_finsetSum _ fun i _ => J2 i] at D
  --> D : (E0 * 1 + ∑ i, ∫ (a : Config 11), …) + ∑ i, ∫ (a : Config 11), … ≤ …
  simp only [fun i => integral_finsetSum univ fun a _ => I1 i a,fun i => integral_finsetSum (Iio i) fun a _ => I2 i a,E0] at D
  --> D : ((∑ a ∈ range 5, ∑ b ∈ range a, pl a b + (∑ a ∈ range 5, cc a a 0 0) / 2 - 11 * (1 / √(2 * π * (1 / (2 * mu ^ 2))))) * 1 + ∑ x, ∑ i, ∫ (a : Config 11), vv (ty ↑i) ‖a x - R i‖ * ψ a ^ 2) + ∑ x, ∑ i < x, ∫ (a : Config 11), ww ‖a x - a i‖ * ψ a ^ 2 ≤ …
  rw [sum_range (fun a => 2*nP (ty a)+os (ty a)^4)] at hE
  --> hE : -36.898794 ≤ … - ∑ i, (2 * nP (ty ↑i) + os (ty ↑i) ^ 4)
  rw [energy_eq reg.weight hψ.trial]
  --> ⊢ -36.898794 ≤ ∑ i, (∫ (x : Config 11), gradSqOf i ψ x) / (2 * (mol R).mass i) + ∫ (x : Fin 11 → Space), (mol R).potential x * ψ x ^ 2
  simp only [show ∀ i, (mol R).mass i=1 from fun _ => rfl,mul_one]
  --> ⊢ -36.898794 ≤ ∑ x, (∫ (x_1 : Config 11), gradSqOf x ψ x_1) / 2 + …
  simp only [sum_add_distrib,sum_const,card_univ,Fintype.card_fin,nsmul_eq_mul,Nat.cast_ofNat] at A' C' hE
  --> A' : 0 ≤ ∑ x, (∫ (x_1 : Config 11), gradSqOf x ψ x_1) / 2 + 11 * (↑mx / 10000000 - 50) + ((∑ x, ∑ x_1, ∫ (x_2 : Fin 11 → Space), vv (ty ↑x_1) ‖x_2 x - R x_1‖ * ψ x_2 ^ 2) + (∑ x, ∑ x_1, os (ty ↑x_1) ^ 2 * rdm₁ ψ x (f x_1) (f x_1) + ∑ x, ∑ x_1, rdm₁ ψ x (g x_1) (g x_1)))
  --> C' : ∑ x, ∑ x_1, os (ty ↑x_1) ^ 2 * rdm₁ ψ x (f x_1) (f x_1) + ∑ x, ∑ x_1, rdm₁ ψ x (g x_1) (g x_1) ≤ ∑ x, spinRdm₂ 6 ψ 1 0 (f x) (f x) (f x) (f x) + (∑ x, 2 * nP (ty ↑x) + ∑ x, os (ty ↑x) ^ 4)
  --> hE : -36.898794 ≤ … - (∑ x, 2 * nP (ty ↑x) + ∑ x, os (ty ↑x) ^ 4)
  linarith only [A',B,C',D,hE]
lemma final (H : Lo.Facts) (K : Pr.Facts) (U : Up.Facts) : Claim (-36.898794) ∧ ¬Claim (-30.506499) := by
  have m : energyAt sites ∈ energyAt '' {R | ∀ a, ‖R a-sites a‖≤0.15} := ⟨sites,fun a => by norm_num,rfl⟩
  have l : ∀ e ∈ energyAt '' {R | ∀ a, ‖R a-sites a‖≤0.15}, -36.898794≤e := by
    rintro _ ⟨R,h,rfl⟩; /-> R : Fin 5 → Space;  h : R ∈ {R | ∀ (a : Fin 5), ‖R a - sites a‖ ≤ 0.15}  ⊢ -36.898794 ≤ energyAt R -/ exact lower H K fun a => sites_eq a ▸ h a
  exact ⟨le_csInf ⟨_,m⟩ l,not_le.2 ((csInf_le ⟨_,l⟩ m).trans_lt (upper U))⟩
end My
end
theorem main : Facts → Claim (-36.898794) ∧ ¬Claim (-30.506499) := fun h => My.final h.Lo h.Pr h.Up
end
```
